# BeN₂H₃⁺: spin 7: bounds proved in Lean

## Problem

I want rigorous lower and upper bounds on the lowest energy, in hartree, of the cluster BeN₂H₃⁺, among states with a total spin of at least 7. The Hamiltonian is the nonrelativistic Coulomb one, with fixed point nuclei, and the energy includes their repulsion. The Lean file below gives their positions in bohr.

## Result

The exact value is between -145.52429 and -121.63274. The bounds differ by 16% of the size of the lower one.

## The claim in Lean 4

```lean
import Mathlib

open MeasureTheory

abbrev Space := EuclideanSpace ℝ (Fin 3)

/-- `N` quantum particles: their masses, their potential energy, and a condition on their wave function. -/
structure Particles (N : ℕ) where
  mass : Fin N → ℝ
  potential : (Fin N → Space) → ℝ
  Allowed : ((Fin N → Space) → ℝ) → Prop

def Particles.IsState {N : ℕ} (S : Particles N) (ψ : (Fin N → Space) → ℝ) : Prop :=
  ContDiff ℝ (⊤ : ℕ∞) ψ ∧ HasCompactSupport ψ ∧ S.Allowed ψ ∧ ∫ x, ψ x ^ 2 = 1

noncomputable def kinetic {N : ℕ} (mass : Fin N → ℝ) (ψ : (Fin N → Space) → ℝ)
    (x : Fin N → Space) : ℝ :=
  ∑ i, ∑ k, fderiv ℝ ψ x (Pi.single i (EuclideanSpace.single k 1)) ^ 2 / (2 * mass i)

noncomputable def Particles.energy {N : ℕ} (S : Particles N) (ψ : (Fin N → Space) → ℝ) : ℝ :=
  ∫ x, (kinetic S.mass ψ x + S.potential x * ψ x ^ 2)

noncomputable def Particles.groundEnergy {N : ℕ} (S : Particles N) : ℝ :=
  sInf (S.energy '' {ψ | S.IsState ψ})

/-- The Pauli principle for electrons, of which the first `up` have spin up and the rest spin down. -/
def Pauli {N : ℕ} (up : ℕ) (ψ : (Fin N → Space) → ℝ) : Prop :=
  ∀ i j : Fin N, i ≠ j → (i.val < up ↔ j.val < up) → ∀ x, ψ (x ∘ Equiv.swap i j) = -ψ x

/-- The Coulomb energy of electrons at `x`, among nuclei given as (charge, position). -/
noncomputable def coulomb {N : ℕ} (nuclei : List (ℝ × Space)) (x : Fin N → Space) : ℝ :=
  ∑ i, ((∑ j ∈ Finset.Iio i, 1 / ‖x i - x j‖) - (nuclei.map fun n => n.1 / ‖x i - n.2‖).sum)

/-- The Coulomb repulsion of the nuclei, with each pair counted once. -/
noncomputable def nuclearRepulsion : List (ℝ × Space) → ℝ
  | [] => 0
  | n :: rest => (rest.map fun m => n.1 * m.1 / ‖n.2 - m.2‖).sum + nuclearRepulsion rest

/-- `N` electrons, `up` of them with spin up, among fixed nuclei. -/
noncomputable def molecule (N up : ℕ) (nuclei : List (ℝ × Space)) : Particles N where
  mass _ := 1
  potential x := coulomb nuclei x + nuclearRepulsion nuclei
  Allowed := Pauli up

/-- The same particles, with a further condition on their wave function. -/
def Particles.restrict {N : ℕ} (S : Particles N) (P : ((Fin N → Space) → ℝ) → Prop) : Particles N :=
  { S with Allowed := fun ψ => S.Allowed ψ ∧ P ψ }

/-- The same particles, with `V` added to their potential energy. -/
def Particles.perturb {N : ℕ} (S : Particles N) (V : (Fin N → Space) → ℝ) : Particles N :=
  { S with potential := fun x => S.potential x + V x }

/-- The energy levels, by the min-max principle. They are counted from 0, with multiplicity. -/
noncomputable def Particles.level {N : ℕ} (S : Particles N) (k : ℕ) : ℝ :=
  sInf {E | ∃ ψ : Fin (k + 1) → (Fin N → Space) → ℝ, ∀ c : Fin (k + 1) → ℝ, ∑ a, c a ^ 2 = 1 →
    S.IsState (∑ a, c a • ψ a) ∧ S.energy (∑ a, c a • ψ a) ≤ E}

noncomputable def mean {N : ℕ} (f ψ : (Fin N → Space) → ℝ) : ℝ :=
  ∫ x, f x * ψ x ^ 2

/-- The value of `A` in the ground state, or its least value if there are several: the lower limit of
`A ψ` as the energy of `ψ` tends to the lowest. -/
noncomputable def Particles.groundValue {N : ℕ} (S : Particles N) (A : ((Fin N → Space) → ℝ) → ℝ) : ℝ :=
  sSup {a | ∃ ε > 0, ∀ ψ, S.IsState ψ → S.energy ψ ≤ S.groundEnergy + ε → a ≤ A ψ}

noncomputable def nuclei : List (ℝ × Space) :=
  [(7, !₂[0.004, 0.644, 0.171]), (7, !₂[-0.001, -0.262, -1.933]), (4, !₂[0.003, -0.165, 3.152]),
   (1, !₂[-0.02, -0.739, 5.548]), (1, !₂[-0.018, 0.919, -3.506]), (1, !₂[0.007, -2.195, -2.317])]

noncomputable def quantity : ℝ :=
  (molecule 20 17 nuclei).groundEnergy

def Claim (bound : ℝ) : Prop :=
  bound ≤ quantity
```

## Numerical facts

These assertions were checked in ball arithmetic. The proof assumes them, as the proposition `Facts` about exact real numbers, with their definitions in the namespace `Numerics`. A body of `...` stands for an array in the certificate.

```python
# Left out here: 62 repetitive lines, which define qm_gauss_derivative, qm_gauss_coefficient, qm_boys_down, qm_hermite_coulomb, qm_expansion, qm_product, qm_overlap, qm_slopes, qm_triple.

def ZZ(a: Nat) -> Real:
    return (real(7) if a == 0 else real(7) if a == 1 else real(4) if a == 2 else real(1) if a == 3 else real(1) if a == 4 else real(1) if a == 5 else real(0))
def XX(a: Nat, k: Nat) -> Real:
    return ((real(0.004) if k == 0 else real(0.644) if k == 1 else real(0.171)) if a == 0 else (real(-0.001) if k == 0 else real(-0.262) if k == 1 else real(-1.933)) if a == 1 else (real(0.003) if k == 0 else real(-0.165) if k == 1 else real(3.152)) if a == 2 else (real(-0.02) if k == 0 else real(-0.739) if k == 1 else real(5.548)) if a == 3 else (real(-0.018) if k == 0 else real(0.919) if k == 1 else real(-3.506)) if a == 4 else (real(0.007) if k == 0 else real(-2.195) if k == 1 else real(-2.317)))
Enuc = sum(ZZ(a)*ZZ(b)/sqrt(sum((XX(a,k)-XX(b,k))**2 for k in range(3))) for a in range(6) for b in range(a))

def ww(s: Nat, a: Nat, j: Nat) -> Real: ...
def pp(s: Nat, a: Nat, j: Nat) -> Real: ...
def gg(s: Nat, a: Nat, l: Nat, t: Nat, j: Nat) -> Real: ...
def tick(i: Nat) -> Nat: ...
def rr(i: Nat) -> Real:
    return tick(i)/16000
def bn(i: Nat) -> Nat:
    return tick(i)//16
def hh(i: Nat) -> Real:
    return rr(i+1)-rr(i)
@table(2,20,4,8600)
def cc(s: Nat, a: Nat, l: Nat, i: Nat) -> Real:
    return ww(s,a,bn(i))*(real(l)*(real(l)+1))/2+min(rr(i)**2*pp(s,a,bn(i)),rr(i+1)**2*pp(s,a,bn(i)))-ZZ(a)*rr(i+1)
@table(2,20,4,8600)
def kk(s: Nat, a: Nat, l: Nat, i: Nat) -> Real:
    return (ww(s,a,bn(i))*rr(i)**2/2-abs(cc(s,a,l,i))*hh(i)**2)/hh(i)
def dl(i: Nat, j: Nat) -> Real:
    return 1 if i==j else 0
def alp(s: Nat, a: Nat) -> Real:
    return 1.9*(ZZ(a)*rr(1)+abs(pp(s,a,0))*rr(1)**2)+0.000000000001
def rnd(n: Nat, x: Real, b: Real, h: Real) -> Real:
    return b if n==0 else rnd(n-1,x,b+h if b<x else b-h,h/2)
def bil(A: Real, B: Real, C: Real, D: Real, E: Real, F: Real, k: Real, c: Real, g: Real, f: Real, u: Nat, v: Nat) -> Real: 
    x=dl(u,3)
    y=dl(u,1)-g*dl(u,4)
    z=dl(u,2)-f*dl(u,4)
    X=dl(v,3)
    Y=dl(v,1)-g*dl(v,4)
    Z=dl(v,2)-f*dl(v,4)
    return A*x*X+B*y*Y+C*z*Z+D*(x*Y+y*X)+E*(x*Z+z*X)+F*(y*Z+z*Y)+k*((dl(u,0)-x)*(dl(v,0)-X)+3*(dl(u,0)+x-2*dl(u,4))*(dl(v,0)+X-2*dl(v,4)))+c*dl(u,4)*dl(v,4)
def nxt(A: Real, B: Real, C: Real, D: Real, E: Real, F: Real, k: Real, c: Real, g: Real, f: Real, t: Nat) -> Real: 
    def T(i: Nat, j: Nat) -> Real:
        return bil(A,B,C,D,E,F,k,c,g,f,i,j)
    u=t if t<3 else t//5
    v=t if t<3 else t//2
    x=T(3,3)
    y=T(3,4)
    p=T(u,3)
    q=T(v,3)
    return rnd(105,T(u,v)-p*q/x-(T(u,4)-p*y/x)*(T(v,4)-q*y/x)/(T(4,4)-y*y/x)-(dl(u,v)+0.001)*0.000000000000000001,0,4294967296)
@table(2,20,4,8600,6)
def QQ(s: Nat, a: Nat, l: Nat, i: Nat, t: Nat) -> Real:
    return (-alp(s,a)*rr(1) if t==0 else 100000 if t<3 else 0) if i==0 else nxt(QQ(s,a,l,i-1,0),QQ(s,a,l,i-1,1),QQ(s,a,l,i-1,2),QQ(s,a,l,i-1,3),QQ(s,a,l,i-1,4),QQ(s,a,l,i-1,5),kk(s,a,l,i),cc(s,a,l,i)*hh(i),gg(s,a,l,0,bn(i))*hh(i),gg(s,a,l,1,bn(i))*hh(i),t)
def qmat(s: Nat, a: Nat, l: Nat, i: Nat, u: Nat, v: Nat) -> Real:
    return (QQ(s,a,l,i,u) if u==v else QQ(s,a,l,i,u+v+2)) if u<3 and v<3 else 0
assert tick(0)==0 and tick(8600)==57600
assert all(tick(i)<tick(i+1) and tick(i+1)<=16*(bn(i)+1) and bn(i)<3600 for i in range(8600))
assert all(0<ww(s,a,j) for s in range(2) for a in range(20) for j in range(3600))
assert all(gg(s,a,l,t,0)==0 for s in range(2) for a in range(20) for l in range(4) for t in range(2))
assert all(gg(s,a,3,t,j)==0 for s in range(2) for a in range(20) for t in range(2) for j in range(3600))
assert all(ZZ(a)*rr(1)+abs(pp(s,a,0))*rr(1)**2<=alp(s,a)-2*alp(s,a)**2/ww(s,a,0) for s in range(2) for a in range(20))
assert all(0<=kk(s,a,l,i+1) and psd(5,lambda u,v: bil(QQ(s,a,l,i,0),QQ(s,a,l,i,1),QQ(s,a,l,i,2),QQ(s,a,l,i,3),QQ(s,a,l,i,4),QQ(s,a,l,i,5),kk(s,a,l,i+1),cc(s,a,l,i+1)*hh(i+1),gg(s,a,l,0,bn(i+1))*hh(i+1),gg(s,a,l,1,bn(i+1))*hh(i+1),u,v)-qmat(s,a,l,i+1,u,v)) for s in range(2) for a in range(20) for l in range(4) for i in range(8599))
assert all(psd(3,lambda u,v: qmat(s,a,l,8599,u,v)+(dl(u,v) if 0<u else 0)) for s in range(2) for a in range(20) for l in range(4))
def nrm(s: Nat, a: Nat, l: Nat, t: Nat) -> Real:
    return sum(hh(i)*(gg(s,a,l,t,bn(i))**2/max(rr(i),0.001)**2) for i in range(8600))

def ps(a: Nat, k: Nat) -> Nat: ...
def lim(c: Nat) -> Nat: ...
def sw(t: Nat) -> Real: ...
def cv(k: Nat) -> Real: ...
def cq(a: Nat, k: Nat) -> Real: ...
def px(a: Nat, k: Nat) -> Real:
    return (real(ps(a,k))-65536)/1000
def sof(v: Real, d: Real) -> Real:
    return 2*(1/sqrt(v))/sqrt(pi)*boys(0,(1/sqrt(v))**2*d)
@table(20,6,40001)
def phi(t: Nat, a: Nat, j: Nat) -> Real:
    return sum(0 if cq(a,k)==0 else cq(a,k)*sof(sw(t)+cv(k),((real(j)+1)/1000)**2) for k in range(7)) if j<40000 else 0
def fv(c: Nat, a: Nat, j: Nat) -> Real:
    return (ww(c,a,j) if j<3600 else 0) if c<2 else (pp(c%2,a,j) if j<3600 else ZZ(a)/(j/1000))-(phi(c//2-1,a,j) if a<6 else 0)
def cei(n: Nat, x: Real, b: Nat, h: Nat) -> Nat:
    return b+2 if n==0 else cei(n-1,x,b+h if b+h<x else b,h//2)
@table(42,20,40001)
def fb(c: Nat, a: Nat, j: Nat) -> Nat:
    return 100000001 if 3600<=j and (c<2 or 6<=a) else cei(28,(fv(c,a,j)+100)*1000000+pi/10,0,134217728)
@table(18,42,20,40001)
def mx(k: Nat, c: Nat, a: Nat, j: Nat) -> Nat:
    return max(fb(c,a,j),max(fb(c,a,j-1),fb(c,a,min(j+1,40000)))) if k==0 else max(mx(k-1,c,a,j-2**(k-1)),mx(k-1,c,a,min(j+2**(k-1),40000)))
def isq(n: Nat, x: Nat, b: Nat, h: Nat) -> Nat:
    return b if n==0 else isq(n-1,x,b+h if (b+h)*(b+h)<=x else b,h//2)
@table(100000)
def sqt(i: Nat) -> Nat:
    return isq(18,i*1024,0,131072)
def sqd(x: Nat, y: Nat) -> Nat:
    return ((x-y)+(y-x))*((x-y)+(y-x))
def fixr(D: Nat, d: Nat) -> Nat:
    return min(d,40000) if d*d<=D and D<(d+1)*(d+1) else 40001
def rt(D: Nat) -> Nat:
    return fixr(D,isq(1,D,sqt(D//1024),1) if 300000<D and D<102400000 else isq(18,D,0,131072))
def leaf(c: Nat, k: Nat, x: Nat, y: Nat, z: Nat) -> Nat: 
    @table(20)
    def d(a: Nat) -> Nat:
        return rt(sqd(x,ps(a,0))+sqd(y,ps(a,1))+sqd(z,ps(a,2)))
    def ok(e: Nat) -> Nat:
        return 1 if sum(mx(k+1,e,a,d(a)) for a in range(20))<=lim(e) else 0
    return (ok(c) if c<2 else sum(ok(c+2*t) for t in range(20))) if sum(d(a)//40001 for a in range(20))==0 else 0
def tree(c: Nat, k: Nat, x: Nat, y: Nat, z: Nat) -> Nat:
    return 1 if 0<leaf(c,k,x,y,z) else 0 if k==0 else prod(tree(c,k-1,x+u*2**k-2**(k-1),y+v*2**k-2**(k-1),z+w*2**k-2**(k-1)) for u in range(2) for v in range(2) for w in range(2))
assert all(fv(c,a,j)<=fb(c,a,j)/1000000-100 for c in range(42) for a in range(20) for j in range(40001))
assert all(0<tree(c,8,512*x+256,512*y+256,512*z+256) for c in range(4) for z in range(256) for y in range(256) for x in range(256))
assert all(50000<=ps(a,k) and ps(a,k)<=80000 for a in range(20) for k in range(3))

def ee(s: Nat) -> Real: ...
assert all(0<sw(t) for t in range(20))
assert all(0<cv(k) for k in range(7))
assert all(0<=cq(a,k) for a in range(6) for k in range(7))
assert all(lim(s)==2001000000 for s in range(2))
assert all(lim(s+2+2*t)/1000000-2000+1/sqrt(2*pi*sw(t))<=ee(s) for s in range(2) for t in range(20))
assert ps(0,0)==65540 and ps(0,1)==66180 and ps(0,2)==65707 and ps(1,0)==65535 and ps(1,1)==65274 and ps(1,2)==63603 and ps(2,0)==65539 and ps(2,1)==65371 and ps(2,2)==68688 and ps(3,0)==65516 and ps(3,1)==64797 and ps(3,2)==71084 and ps(4,0)==65518 and ps(4,1)==66455 and ps(4,2)==62030 and ps(5,0)==65543 and ps(5,1)==63341 and ps(5,2)==63219
EJ=sum(cq(a//7,a%7)*sof(cv(a%7)+cv(b%7),sum((px(a//7,k)-px(b//7,k))**2 for k in range(3)))*cq(b//7,b%7) for a in range(42) for b in range(42))/2
def trc(s: Nat) -> Real:
    return sum((2*real(l)+1)*sum(nrm(s,a,l,t) for t in range(2)) for a in range(20) for l in range(3))
Elo=Enuc-EJ-17*ee(0)-3*ee(1)-trc(0)-trc(1)

def ex(p: Nat) -> Real: ...
def ce(p: Nat, k: Nat) -> Real: ...
def co(s: Nat, i: Nat, p: Nat) -> Real: ...
@table(82,82)
def ov(p: Nat, q: Nat) -> Real:
    return prod(qm_overlap(ex(p),ce(p,k),0,ex(q),ce(q,k),0) for k in range(3))
@table(82,82,3)
def pc(p: Nat, q: Nat, k: Nat) -> Real:
    return (ex(p)*ce(p,k)+ex(q)*ce(q,k))/(ex(p)+ex(q))
@table(82,82)
def pk(p: Nat, q: Nat) -> Real:
    return prod(qm_product(ex(p),ce(p,k),0,ex(q),ce(q,k),0,0) for k in range(3))
def kin(p: Nat, q: Nat, k: Nat) -> Real:
    return prod(qm_slopes(ex(p),ce(p,j),0,ex(q),ce(q,j),0) if j==k else qm_overlap(ex(p),ce(p,j),0,ex(q),ce(q,j),0) for j in range(3))
def att(p: Nat, q: Nat, a: Nat) -> Real:
    return 2*pi/(ex(p)+ex(q))*pk(p,q)*boys(0,(ex(p)+ex(q))*sum((pc(p,q,k)-XX(a,k))**2 for k in range(3)))
def eri(p: Nat, q: Nat, r: Nat, s: Nat) -> Real: 
    a=ex(p)+ex(q)
    b=ex(r)+ex(s)
    return 2*pi**2*sqrt(pi/(a+b))/(a*b)*pk(p,q)*pk(r,s)*boys(0,a*b/(a+b)*sum((pc(p,q,k)-pc(r,s,k))**2 for k in range(3)))
@table(2,17,17)
def gw(s: Nat, i: Nat, j: Nat) -> Real:
    return sum(co(s,j,p)*sum(ov(p,q)*co(s,i,q) for q in range(82)) for p in range(82))-sum(gw(s,k,j)*gw(s,k,i)/gw(s,k,k) for k in range(i))
@table(2,17,82)
def gu(s: Nat, i: Nat, p: Nat) -> Real:
    return (co(s,i,p)-sum(gw(s,k,i)/sqrt(gw(s,k,k))*gu(s,k,p) for k in range(i)))/sqrt(gw(s,i,i))
@table(82,82)
def da(p: Nat, q: Nat) -> Real:
    return sum(gu(0,i,p)*gu(0,i,q) for i in range(17))
@table(82,82)
def db(p: Nat, q: Nat) -> Real:
    return sum(gu(1,i,p)*gu(1,i,q) for i in range(3))
def hc(p: Nat, q: Nat) -> Real:
    return sum(kin(p,q,k) for k in range(3))/2-sum(ZZ(a)*att(p,q,a) for a in range(6))
assert all(0<ex(p) for p in range(82))
assert all(0<gw(s,i,i) for s in range(2) for i in range(17))
Eup=Enuc+sum((da(p,q)+db(p,q))*hc(p,q) for p in range(82) for q in range(82))+sum(((da(p,q)+db(p,q))*(da(r,s)+db(r,s))-da(p,s)*da(q,r)-db(p,s)*db(q,r))*eri(p,q,r,s) for p in range(82) for q in range(82) for r in range(82) for s in range(82))/2

assert -145.52429<=Elo
assert Eup<-121.63274
```

The certificate's arrays, by value or by size: ex: 82; ce: 82 × 3; co: 2 × 17 × 82; ww: 2 × 20 × 3600; pp: 2 × 20 × 3600; gg: 2 × 20 × 4 × 2 × 3600; tick: 8601; ps: 20 × 3; lim: 42; sw: 20; cv = [0.07, 0.16, 0.35, 0.75, 1.5, 3.0, 6.0]; cq: 6 × 7; ee = [0.7188148472657845, 4.809439926700129].

## Proof

Comments that start with `-->` or `/->` are Lean's own output: what is new in the first goal and its hypotheses before the next tactic, apart from very long entries. In them, … is a subterm that hasn't changed since that goal or hypothesis was last shown.

```lean
-- Left out here: 1193 repetitive declarations (Config, unit, unitOf, …, orbitals_of_gramSchmidt).
section
open QM Numerics in
theorem nuc_eq : nuclei = nucleiOf 6 ZZ XX := rfl
end

-- Module Cell
section
noncomputable section
namespace LL
open QM
macro "ii" : tactic => `(tactic| exact Continuous.intervalIntegrable (by fun_prop) _ _)
variable {R D:ℝ→ℝ} {a b:ℝ}
lemma ftc {F F' G:ℝ→ℝ} (h:a≤b) (d:∀x,HasDerivAt F (F' x) x) (c:Continuous G) (l:∀x,a<x→x<b→F' x≤G x) : F b-F a ≤ ∫x in a..b,G x :=
  intervalIntegral.sub_le_integral_of_hasDeriv_right_of_le h (fun x _=>(d x).continuousAt.continuousWithinAt) (fun x _=>(d x).hasDerivWithinAt) c.integrableOn_Icc fun x h=>l x h.1 h.2
lemma kinb (d:∀x,HasDerivAt R (D x) x) (cR:Continuous R) (cD:Continuous D) (h:a<b) (m:ℝ) (hm:∫x in a..b,R x=(b-a)*m) :
    (R b-R a)^2+3*(R b+R a-2*m)^2 ≤ (b-a)*∫x in a..b,D x^2 := by
  have p := sub_pos.2 h
  --> p : 0 < b - a
  obtain ⟨u,hu⟩ : ∃u,u=(R b-R a)/(b-a) := ⟨_,rfl⟩
  obtain ⟨v,hv⟩ : ∃u,u=6*(R b+R a-2*m)/(b-a)^2 := ⟨_,rfl⟩
  have t (x:ℝ) := (hasDerivAt_id' x).sub_const ((a+b)/2)
  --> t : ∀ (x : ℝ), HasDerivAt (fun x => x - (a + b) / 2) 1 x
  have := ftc (G:=fun x=>D x^2+2*v*R x) h.le (fun x=> (((((t x).const_mul v).const_add u).fun_mul (d x)).const_mul 2).fun_sub ((((t x).const_mul (u^2)).fun_add (((t x).fun_pow 2).const_mul (u*v))).fun_add (((t x).fun_pow 3).const_mul (v^2/3)))) (by fun_prop) (fun x _ _=>by norm_num; /-> x : ℝ;  x✝¹ : a < x;  x✝ : x < b  ⊢ 2 * (v * R x + (u + v * (x - (a + b) / 2)) * D x) ≤ D x ^ 2 + 2 * v * R x + (u ^ 2 + u * v * (2 * (x - (a + b) / 2)) + v ^ 2 / 3 * (3 * (x - (a + b) / 2) ^ 2)) -/ nlinarith [sq_nonneg (D x-u-v*(x-(a+b)/2))])
  --> this : 2 * ((u + v * (b - (a + b) / 2)) * R b) - (u ^ 2 * (b - (a + b) / 2) + u * v * (b - (a + b) / 2) ^ 2 + v ^ 2 / 3 * (b - (a + b) / 2) ^ 3) - (2 * ((u + v * (a - (a + b) / 2)) * R a) - (u ^ 2 * (a - (a + b) / 2) + u * v * (a - (a + b) / 2) ^ 2 + v ^ 2 / 3 * (a - (a + b) / 2) ^ 3)) ≤ ∫ (x : ℝ) in a..b, D x ^ 2 + 2 * v * R x
  rw [intervalIntegral.integral_add (by ii) (by ii),intervalIntegral.integral_const_mul,hm,←sub_le_iff_le_add] at this
  --> this : … - 2 * v * ((b - a) * m) ≤ ∫ (x : ℝ) in a..b, D x ^ 2
  refine le_trans (le_of_eq ?_) (mul_le_mul_of_nonneg_left this p.le)
  --> ⊢ … = (b - a) * (2 * ((u + v * (b - (a + b) / 2)) * R b) - (u ^ 2 * (b - (a + b) / 2) + u * v * (b - (a + b) / 2) ^ 2 + v ^ 2 / 3 * (b - (a + b) / 2) ^ 3) - (2 * ((u + v * (a - (a + b) / 2)) * R a) - (u ^ 2 * (a - (a + b) / 2) + u * v * (a - (a + b) / 2) ^ 2 + v ^ 2 / 3 * (a - (a + b) / 2) ^ 3)) - 2 * v * ((b - a) * m))
  rw [hu,hv]; field_simp; ring
lemma cell (d:∀x,HasDerivAt R (D x) x) (cR:Continuous R) (cD:Continuous D) (h:a<b) (m k c:ℝ) (hm:∫x in a..b,R x=(b-a)*m) (hk:0≤(k-|c| *(b-a)^2)/(b-a)) :
    (k-|c| *(b-a)^2)/(b-a)*((R b-R a)^2+3*(R b+R a-2*m)^2)+c*(b-a)*m^2 ≤ ∫x in a..b,k*D x^2+c*R x^2 := by
  have p := sub_pos.2 h
  --> p : 0 < b - a
  have e (t:ℝ) : ∫x in a..b,(R x-t)^2 = (∫x in a..b,R x^2)-2*((b-a)*m)*t+(b-a)*t^2 := by
    simp only [sub_sq]
    --> ⊢ ∫ (x : ℝ) in a..b, R x ^ 2 - 2 * R x * t + t ^ 2 = …
    rw [intervalIntegral.integral_add (by ii) (by ii),intervalIntegral.integral_sub (by ii) (by ii)]; /-> ⊢ ((∫ (x : ℝ) in a..b, R x ^ 2) - ∫ (x : ℝ) in a..b, 2 * R x * t) + ∫ (x : ℝ) in a..b, t ^ 2 = … -/ simp [hm]
  have l : 0≤∫x in a..b,(R x-m)^2 := intervalIntegral.integral_nonneg h.le fun _ _=>sq_nonneg _
  have u : ∫x in a..b,(R x-R a)^2 ≤ ∫_ in a..b,((b-a)*∫x in a..b,D x^2) := by
    refine intervalIntegral.integral_mono_on_of_le_Ioo h.le (by ii) (by simp) fun x hx=>?_
    --> x : ℝ;  hx : x ∈ Set.Ioo a b  ⊢ (R x - R a) ^ 2 ≤ (b - a) * ∫ (x : ℝ) in a..b, D x ^ 2
    have := kinb d cR cD hx.1 _ (mul_div_cancel₀ _ (sub_pos.2 hx.1).ne').symm
    --> this : (R x - R a) ^ 2 + 3 * (R x + R a - 2 * ((∫ (x : ℝ) in a..x, R x) / (x - a))) ^ 2 ≤ (x - a) * ∫ (x : ℝ) in a..x, D x ^ 2
    refine (le_add_of_nonneg_right (by positivity)).trans (this.trans ?_)
    --> ⊢ (x - a) * ∫ (x : ℝ) in a..x, D x ^ 2 ≤ (b - a) * ∫ (x : ℝ) in a..b, D x ^ 2
    exact mul_le_mul (by linarith [hx.2]) (intervalIntegral.integral_mono_interval le_rfl hx.1.le hx.2.le (.of_forall fun _=>sq_nonneg _) (by ii)) (intervalIntegral.integral_nonneg hx.1.le fun _ _=>sq_nonneg _) p.le
  --> u : ∫ (x : ℝ) in a..b, (R x - R a) ^ 2 ≤ ∫ (x : ℝ) in a..b, (b - a) * ∫ (x : ℝ) in a..b, D x ^ 2
  rw [e] at l u
  --> l : 0 ≤ (∫ (x : ℝ) in a..b, R x ^ 2) - 2 * ((b - a) * m) * m + (b - a) * m ^ 2
  --> u : (∫ (x : ℝ) in a..b, R x ^ 2) - 2 * ((b - a) * m) * R a + (b - a) * R a ^ 2 ≤ …
  rw [intervalIntegral.integral_const,smul_eq_mul] at u
  --> u : … ≤ (b - a) * ((b - a) * ∫ (x : ℝ) in a..b, D x ^ 2)
  have q := mul_le_mul_of_nonneg_left (kinb d cR cD h m hm) hk
  --> q : (k - |c| * (b - a) ^ 2) / (b - a) * ((R b - R a) ^ 2 + 3 * (R b + R a - 2 * m) ^ 2) ≤ (k - |c| * (b - a) ^ 2) / (b - a) * ((b - a) * ∫ (x : ℝ) in a..b, D x ^ 2)
  rw [←mul_assoc,div_mul_cancel₀ _ p.ne'] at q
  --> q : … ≤ (k - |c| * (b - a) ^ 2) * ∫ (x : ℝ) in a..b, D x ^ 2
  rw [intervalIntegral.integral_add (by ii) (by ii)]
  --> ⊢ … ≤ (∫ (x : ℝ) in a..b, k * D x ^ 2) + ∫ (x : ℝ) in a..b, c * R x ^ 2
  simp only [intervalIntegral.integral_const_mul]
  --> ⊢ … ≤ (k * ∫ (x : ℝ) in a..b, D x ^ 2) + c * ∫ (x : ℝ) in a..b, R x ^ 2
  linarith [mul_le_mul_of_nonneg_left u (abs_nonneg c),mul_le_mul_of_nonneg_right (neg_abs_le c) l,show 0≤|c| *(b-a)*(m-R a)^2 by positivity]
def st (f:ℕ→ℝ) (r:ℝ) : ℝ := if ⌊1000*r⌋₊<3600 then f ⌊1000*r⌋₊ else 0
@[fun_prop] lemma stm (f) : Measurable (st f) :=
  (measurable_from_nat (f:=fun j=>if j<3600 then f j else 0)).comp (Nat.measurable_floor.comp (by fun_prop))
lemma stb (f) : ∃C,∀r,|st f r|≤C := by
  refine ⟨∑j∈Finset.range 3600,|f j|,fun r=>?_⟩
  --> r : ℝ  ⊢ |st f r| ≤ ∑ j ∈ Finset.range 3600, |f j|
  unfold st; split_ifs with h
  --> h : ⌊1000 * r⌋₊ < 3600  ⊢ |f ⌊1000 * r⌋₊| ≤ ∑ j ∈ Finset.range 3600, |f j|
  · exact Finset.single_le_sum (fun j _=>abs_nonneg (f j)) (Finset.mem_range.2 h)
  --> h : ¬⌊1000 * r⌋₊ < 3600  ⊢ |0| ≤ ∑ j ∈ Finset.range 3600, |f j|
  · rw [abs_zero]; /-> ⊢ 0 ≤ ∑ j ∈ Finset.range 3600, |f j| -/ exact Finset.sum_nonneg fun _ _=>abs_nonneg _
@[fun_prop] lemma sts (f) : Slow (st f) := let ⟨C,h⟩:=stb f; .of_bounded (stm f) C h
lemma stz (f) {r:ℝ} (h:3.6≤r) : st f r=0 := if_neg (not_lt.2 (Nat.le_floor (by push_cast; /-> ⊢ 3600 ≤ 1000 * r -/ linarith)))
lemma stl (f) (c:Continuous R) : LocallyIntegrable fun r=>st f r*R r := by
  obtain ⟨C,h⟩ := stb f
  --> C : ℝ;  h : ∀ (r : ℝ), |st f r| ≤ C
  exact locallyIntegrable_iff.2 fun k hk=>Integrable.bdd_mul (c.continuousOn.integrableOn_compact hk) (stm f).aestronglyMeasurable (.of_forall h)
lemma str (f) : Rapid fun x:Space=>st f ‖x‖ := by
  obtain ⟨C,h⟩ := stb f
  --> C : ℝ;  h : ∀ (r : ℝ), |st f r| ≤ C
  have := (abs_nonneg _).trans (h 0)
  --> this : 0 ≤ C
  refine ⟨by fun_prop,fun n=>⟨(1+3.6)^n*C,fun x=>?_⟩⟩
  --> n : ℕ;  x : Space  ⊢ (1 + ‖x‖) ^ n * |st f ‖x‖| ≤ (1 + 3.6) ^ n * C
  rcases le_total 3.6 ‖x‖ with k|k
  --> k : 3.6 ≤ ‖x‖
  · rw [stz f k,abs_zero,mul_zero]; /-> ⊢ 0 ≤ (1 + 3.6) ^ n * C -/ positivity
  --> k : ‖x‖ ≤ 3.6
  · gcongr; /-> ⊢ |st f ‖x‖| ≤ C -/ exact h _
lemma li (h:LocallyIntegrable R) : IntervalIntegrable R volume a b := (h.integrableOn_isCompact isCompact_uIcc).intervalIntegrable
lemma cut (h:∀r,3.6≤r→R r=0) : ∫r in Set.Ioi 0,R r=∫r in (0:ℝ)..3.6,R r := by
  rw [intervalIntegral.integral_of_le (by norm_num)]
  --> ⊢ ∫ (r : ℝ) in Set.Ioi 0, R r = ∫ (x : ℝ) in Set.Ioc 0 3.6, R x ∂volume
  exact setIntegral_eq_of_subset_of_forall_diff_eq_zero measurableSet_Ioi Set.Ioc_subset_Ioi_self fun x hx=>h x (by grind)
lemma zp (a) : 0≤Numerics.ZZ a := by unfold Numerics.ZZ; /-> ⊢ 0 ≤ if a = 0 then 7 else if a = 1 then 7 else if a = 2 then 4 else if a = 3 then 1 else if a = 4 then 1 else if a = 5 then 1 else 0 -/ split_ifs <;> norm_num
end LL
end
end

-- Module Rad
def Rad.Facts : Prop :=
  (((Numerics.«tick» (0 : ℕ)) = (0 : ℕ)) ∧ ((Numerics.«tick» (8600 : ℕ)) = (57600 : ℕ))) ∧
  (∀ «i» : ℕ, «i» < (8600 : ℕ) → (((Numerics.«tick» «i») < (Numerics.«tick» («i» + (1 : ℕ)))) ∧ (((Numerics.«tick» («i» + (1 : ℕ))) ≤ ((16 : ℕ) * ((Numerics.«bn» «i») + (1 : ℕ)))) ∧ … (the rest restates the numerics in Lean)
section
noncomputable section
namespace LL
open QM Numerics Finset
def uu (s a:ℕ) (r:ℝ) := st (pp s a) r-st (fun _=>ZZ a) r*(1/r)
def gf (s a l t:ℕ) (r:ℝ) := st (gg s a l t) r*((max r 0.001)⁻¹)^2
lemma uue (s a r) : r^2*uu s a r=st (pp s a) r*r^2+st (fun _=>ZZ a) r*(-r) := by
  by_cases h:r=0
  --> h : r = 0
  · simp [h]
  --> h : ¬r = 0
  · unfold uu; field_simp; /-> ⊢ r * st (pp s a) r - st (fun x => ZZ a) r = r * st (pp s a) r + -st (fun x => ZZ a) r -/ ring
lemma ci : Continuous fun r:ℝ=>(max r 0.001)⁻¹ := Continuous.inv₀ (by fun_prop) fun r=>by positivity
lemma gr (s a l t m) : Rapid (timesHarmonic (gf s a l t) l m) := by
  have c : Continuous (solidHarmonic l m) := by fun_prop
  obtain ⟨C,h⟩ := (isCompact_closedBall (0:Space) 1).exists_bound_of_continuousOn c.continuousOn
  --> C : ℝ;  h : ∀ x ∈ Metric.closedBall 0 1, ‖solidHarmonic l m x‖ ≤ C
  refine ((str _).mul_slow (Slow.pow (.of_bounded (by fun_prop) (0.001)⁻¹ fun x=>?_) 2)).mul_slow (.of_bounded (c.measurable.comp (by fun_prop)) C fun x=>h _ ?_)
  --> x : Space  ⊢ |(max ‖x‖ 1e-3)⁻¹| ≤ 1e-3⁻¹
  · rw [abs_of_pos (by positivity)]; /-> ⊢ (max ‖x‖ 1e-3)⁻¹ ≤ 1e-3⁻¹ -/ exact inv_anti₀ (by norm_num) (le_max_right _ _)
  --> x : Space  ⊢ ‖x‖⁻¹ • x ∈ Metric.closedBall 0 1
  · simp [norm_smul,inv_mul_le_one]
variable (H:Rad.Facts) {s a l i:ℕ}
include H
lemma r0 : rr 0=0 := by simp [rr,H.1.1]
lemma rn : rr 8600=3.6 := by norm_num [rr,H.1.2]
lemma rlt (h:i<8600) : rr i<rr (i+1) := by have := (H.2.1 i h).1; unfold rr; /-> this : tick i < tick (i + 1)  ⊢ ↑(tick i) / 16000 < ↑(tick (i + 1)) / 16000 -/ gcongr
lemma ste (h:i<8600) {r} (hr:r∈Set.Ioo (rr i) (rr (i+1))) (f) : st f r=f (bn i) := by
  obtain ⟨_,b,c⟩ := H.2.1 i h
  --> left✝ : tick i < tick (i + 1);  b : tick (i + 1) ≤ 16 * (bn i + 1);  c : bn i < 3600
  have d : 16*bn i≤tick i := by unfold bn; /-> ⊢ 16 * (tick i / 16) ≤ tick i -/ omega
  have : ⌊1000*r⌋₊=bn i := by
    rify at b d; simp only [rr,Set.mem_Ioo] at hr
    --> b : ↑(tick (i + 1)) ≤ 16 * (↑(bn i) + 1);  d : 16 * ↑(bn i) ≤ ↑(tick i)
    --> hr : ↑(tick i) / 16000 < r ∧ r < ↑(tick (i + 1)) / 16000
    exact Nat.floor_eq_on_Ico _ _ ⟨by linarith [hr.1],by linarith [hr.2]⟩
  simp [st,this,c]
variable (hs:s<2) (ha:a<20)
include hs ha
lemma gfe (hl:l<4) {t} (ht:t<2) (r) : r^2*gf s a l t r=st (gg s a l t) r := by
  rcases lt_or_ge r 0.001 with h|h
  --> h : r < 1e-3
  · have : ⌊1000*r⌋₊=0 := Nat.floor_eq_zero.2 (by linarith)
    simp [gf,st,this,H.2.2.2.1 s hs a ha l hl t ht]
  --> h : 1e-3 ≤ r
  · have : 0<r := by linarith
    rw [gf,max_eq_left h]; /-> ⊢ r ^ 2 * (st (gg s a l t) r * r⁻¹ ^ 2) = st (gg s a l t) r -/ field_simp
lemma rad (hl:l<4) {R} (T:Test R) : 0≤radialEnergy (st (ww s a)) (uu s a) l R+∑t∈range 2,(∫r in Set.Ioi 0,st (gg s a l t) r*R r)^2 := by
  have cR := T.1.continuous
  --> cR : Continuous R
  have cD := T.1.continuous_deriv (by simp)
  --> cD : Continuous (deriv R)
  have d (x) := (T.1.differentiable (by simp) x).hasDerivAt
  --> d : ∀ (x : ℝ), HasDerivAt R (deriv R x) x
  have ⟨_,_,hw,hg,_,h1,h2,h3,_⟩ := H
  --> left✝² : tick 0 = 0 ∧ tick 8600 = 57600
  --> left✝¹ : ∀ i < 8600, tick i < tick (i + 1) ∧ tick (i + 1) ≤ 16 * (bn i + 1) ∧ bn i < 3600
  --> hw : ∀ s < 2, ∀ a < 20, ∀ j < 3600, 0 < ww s a j
  --> hg : ∀ s < 2, ∀ a < 20, ∀ l < 4, ∀ t < 2, gg s a l t 0 = 0
  --> left✝ : ∀ s < 2, ∀ a < 20, ∀ t < 2, ∀ j < 3600, gg s a 3 t j = 0
  --> h1 : ∀ s < 2, ∀ a < 20, ZZ a * rr 1 + |pp s a 0| * rr 1 ^ 2 ≤ alp s a - 2 * alp s a ^ 2 / ww s a 0
  --> h2 : ∀ s < 2, ∀ a < 20, ∀ l < 4, ∀ i < 8599, 0 ≤ kk s a l (i + 1) ∧ psd 5 fun u v => bil (QQ s a l i 0) (QQ s a l i 1) (QQ s a l i 2) (QQ s a l i 3) (QQ s a l i 4) (QQ s a l i 5) (kk s a l (i + 1)) (cc s a l (i + 1) * hh (i + 1)) (gg s a l 0 (bn (i + 1)) * hh (i + 1)) (gg s a l 1 (bn (i + 1)) * hh (i + 1)) u v - qmat s a l (i + 1) u v
  --> h3 : ∀ s < 2, ∀ a < 20, ∀ l < 4, psd 3 fun u v => qmat s a l 8599 u v + if 0 < u then dl u v else 0
  --> right✝ : True
  let F (r:ℝ) := st (ww s a) r*((r^2*deriv R r^2+l*(l+1)*R r^2)/2)+(st (pp s a) r*(r^2*R r^2)+st (fun _=>ZZ a) r*(-r*R r^2))
  have iF : LocallyIntegrable F := (stl _ (by fun_prop)).add ((stl _ (by fun_prop)).add (stl _ (by fun_prop)))
  let Y (t i:ℕ) := ∫r in (0:ℝ)..rr i,st (gg s a l t) r*R r
  have ys (t i) (h:i<8600) : Y t (i+1)=Y t i+gg s a l t (bn i)*∫r in rr i..rr (i+1),R r := by
    simp only [Y]
    --> ⊢ ∫ (r : ℝ) in 0..rr (i + 1), st (gg s a l t) r * R r = (∫ (r : ℝ) in 0..rr i, st (gg s a l t) r * R r) + …
    rw [←intervalIntegral.integral_add_adjacent_intervals (b:=rr i) (li (stl _ cR)) (li (stl _ cR)),←intervalIntegral.integral_const_mul]
    --> ⊢ (∫ (x : ℝ) in 0..rr i, st (gg s a l t) x * R x) + ∫ (x : ℝ) in rr i..rr (i + 1), st (gg s a l t) x * R x = … + ∫ (x : ℝ) in rr i..rr (i + 1), gg s a l t (bn i) * R x
    congr 1
    --> ⊢ ∫ (x : ℝ) in rr i..rr (i + 1), st (gg s a l t) x * R x = ∫ (x : ℝ) in rr i..rr (i + 1), gg s a l t (bn i) * R x
    simp only [intervalIntegral.integral_of_le (rlt H h).le,integral_Ioc_eq_integral_Ioo]
    --> ⊢ ∫ (x : ℝ) in Set.Ioo (rr i) (rr (i + 1)), st (gg s a l t) x * R x ∂volume = ∫ (x : ℝ) in Set.Ioo (rr i) (rr (i + 1)), gg s a l t (bn i) * R x ∂volume
    exact setIntegral_congr_fun measurableSet_Ioo fun r hr=>by simp only [ste H h hr]
  have b0 : bn 0=0 := by simp [bn,H.1.1]
  have inv (i) (h:i<8600) : QQ s a l i 0*R (rr (i+1))^2+QQ s a l i 1*Y 0 (i+1)^2+QQ s a l i 2*Y 1 (i+1)^2+2*(QQ s a l i 3*R (rr (i+1))*Y 0 (i+1)+QQ s a l i 4*R (rr (i+1))*Y 1 (i+1)+QQ s a l i 5*Y 0 (i+1)*Y 1 (i+1)) ≤ ∫r in rr 0..rr (i+1),F r := by
    induction i with
    | zero =>
      --> h : 0 < 8600
      --> ⊢ QQ s a l 0 0 * R (rr (0 + 1)) ^ 2 + QQ s a l 0 1 * Y 0 (0 + 1) ^ 2 + QQ s a l 0 2 * Y 1 (0 + 1) ^ 2 + 2 * (QQ s a l 0 3 * R (rr (0 + 1)) * Y 0 (0 + 1) + QQ s a l 0 4 * R (rr (0 + 1)) * Y 1 (0 + 1) + QQ s a l 0 5 * Y 0 (0 + 1) * Y 1 (0 + 1)) ≤ ∫ (r : ℝ) in rr 0..rr (0 + 1), F r
      have y (t) (ht:t<2) : Y t (0+1)=0 := by rw [ys t 0 h,b0,hg s hs a ha l hl t ht]; /-> ⊢ Y t 0 + 0 * ∫ (r : ℝ) in rr 0..rr (0 + 1), R r = 0 -/ simp [Y,r0 H]
      have q : QQ s a l 0 0= -alp s a*rr 1 := by rw [QQ]; /-> ⊢ (if 0 = 0 then if 0 = 0 then -alp s a * rr 1 else ↑(if 0 < 3 then 100000 else 0) else nxt (QQ s a l (0 - 1) 0) (QQ s a l (0 - 1) 1) (QQ s a l (0 - 1) 2) (QQ s a l (0 - 1) 3) (QQ s a l (0 - 1) 4) (QQ s a l (0 - 1) 5) (kk s a l 0) (cc s a l 0 * hh 0) (gg s a l 0 (bn 0) * hh 0) (gg s a l 1 (bn 0) * hh 0) 0) = -alp s a * rr 1 -/ simp
      have e (x) := ((hasDerivAt_id' x).fun_mul ((d x).fun_pow 2)).const_mul (-alp s a)
      --> e : ∀ (x : ℝ), HasDerivAt (fun y => -alp s a * (y * R y ^ 2)) (-alp s a * (1 * R x ^ 2 + x * (↑2 * R x ^ (2 - 1) * deriv R x))) x
      have := intervalIntegral.sub_le_integral_of_hasDeriv_right_of_le (rlt H h).le (fun x _=>(e x).continuousAt.continuousWithinAt) (fun x _=>(e x).hasDerivWithinAt) (iF.integrableOn_isCompact isCompact_Icc) (fun r hr=>by
        --> r : ℝ;  hr : r ∈ Set.Ioo (rr 0) (rr (0 + 1))
        --> ⊢ -alp s a * (1 * R r ^ 2 + r * (↑2 * R r ^ (2 - 1) * deriv R r)) ≤ F r
        simp only [F,ste H h hr,b0]
        --> ⊢ … ≤ ww s a 0 * ((r ^ 2 * deriv R r ^ 2 + ↑l * (↑l + 1) * R r ^ 2) / 2) + (pp s a 0 * (r ^ 2 * R r ^ 2) + ZZ a * (-r * R r ^ 2))
        have w := hw s hs a ha 0 (by omega)
        --> w : 0 < ww s a 0
        have p : 0<r := r0 H ▸ hr.1
        have u : r≤rr 1 := hr.2.le
        have z := zp a
        --> z : 0 ≤ ZZ a
        have A : ZZ a*r+|pp s a 0| *r^2≤alp s a-2*alp s a^2/ww s a 0 := le_trans (by gcongr) (h1 s hs a ha)
        have B : 0≤ww s a 0*r^2*deriv R r^2/2+2*alp s a*r*R r*deriv R r+2*alp s a^2/ww s a 0*R r^2 := by
          refine le_of_le_of_eq (show 0≤(ww s a 0*r*deriv R r+2*alp s a*R r)^2/(2*ww s a 0) by positivity) ?_
          --> ⊢ (ww s a 0 * r * deriv R r + 2 * alp s a * R r) ^ 2 / (2 * ww s a 0) = …
          field_simp; /-> ⊢ … = ww s a 0 * r * deriv R r * (ww s a 0 * r * deriv R r + 2 ^ 2 * alp s a * R r) + 2 ^ 2 * alp s a ^ 2 * R r ^ 2 -/ ring
        simp only [Nat.reduceSub,Nat.cast_ofNat]
        --> ⊢ -alp s a * (1 * R r ^ 2 + r * (2 * R r ^ 1 * deriv R r)) ≤ …
        linarith [mul_le_mul_of_nonneg_right A (sq_nonneg (R r)),mul_le_mul_of_nonneg_right (neg_abs_le (pp s a 0)) (sq_nonneg (r*R r)),show 0≤ww s a 0*(l*(l+1)*R r^2) by positivity])
      --> this : -alp s a * (rr (0 + 1) * R (rr (0 + 1)) ^ 2) - -alp s a * (rr 0 * R (rr 0) ^ 2) ≤ ∫ (y : ℝ) in rr 0..rr (0 + 1), F y
      refine le_trans (le_of_eq ?_) this
      --> ⊢ … = -alp s a * (rr (0 + 1) * R (rr (0 + 1)) ^ 2) - -alp s a * (rr 0 * R (rr 0) ^ 2)
      rw [y 0 (by omega),y 1 (by omega),q,r0 H]; /-> ⊢ -alp s a * rr 1 * R (rr (0 + 1)) ^ 2 + QQ s a l 0 1 * 0 ^ 2 + QQ s a l 0 2 * 0 ^ 2 + 2 * (QQ s a l 0 3 * R (rr (0 + 1)) * 0 + QQ s a l 0 4 * R (rr (0 + 1)) * 0 + QQ s a l 0 5 * 0 * 0) = … - -alp s a * (0 * R 0 ^ 2) -/ ring
    | succ i ih =>
      --> ih : i < 8600 → QQ s a l i 0 * R (rr (i + 1)) ^ 2 + QQ s a l i 1 * Y 0 (i + 1) ^ 2 + QQ s a l i 2 * Y 1 (i + 1) ^ 2 + 2 * (QQ s a l i 3 * R (rr (i + 1)) * Y 0 (i + 1) + QQ s a l i 4 * R (rr (i + 1)) * Y 1 (i + 1) + QQ s a l i 5 * Y 0 (i + 1) * Y 1 (i + 1)) ≤ ∫ (r : ℝ) in rr 0..rr (i + 1), F r
      --> h : i + 1 < 8600
      --> ⊢ QQ s a l (i + 1) 0 * R (rr (i + 1 + 1)) ^ 2 + QQ s a l (i + 1) 1 * Y 0 (i + 1 + 1) ^ 2 + QQ s a l (i + 1) 2 * Y 1 (i + 1 + 1) ^ 2 + 2 * (QQ s a l (i + 1) 3 * R (rr (i + 1 + 1)) * Y 0 (i + 1 + 1) + QQ s a l (i + 1) 4 * R (rr (i + 1 + 1)) * Y 1 (i + 1 + 1) + QQ s a l (i + 1) 5 * Y 0 (i + 1 + 1) * Y 1 (i + 1 + 1)) ≤ ∫ (r : ℝ) in rr 0..rr (i + 1 + 1), F r
      have ih := ih (by omega)
      --> ih : QQ s a l i 0 * R (rr (i + 1)) ^ 2 + QQ s a l i 1 * Y 0 (i + 1) ^ 2 + QQ s a l i 2 * Y 1 (i + 1) ^ 2 + 2 * (QQ s a l i 3 * R (rr (i + 1)) * Y 0 (i + 1) + QQ s a l i 4 * R (rr (i + 1)) * Y 1 (i + 1) + QQ s a l i 5 * Y 0 (i + 1) * Y 1 (i + 1)) ≤ ∫ (r : ℝ) in rr 0..rr (i + 1), F r
      have lt := rlt H h
      --> lt : rr (i + 1) < rr (i + 1 + 1)
      obtain ⟨k,P⟩ := h2 s hs a ha l hl i (by omega)
      --> k : 0 ≤ kk s a l (i + 1)
      --> P : psd 5 fun u v => bil (QQ s a l i 0) (QQ s a l i 1) (QQ s a l i 2) (QQ s a l i 3) (QQ s a l i 4) (QQ s a l i 5) (kk s a l (i + 1)) (cc s a l (i + 1) * hh (i + 1)) (gg s a l 0 (bn (i + 1)) * hh (i + 1)) (gg s a l 1 (bn (i + 1)) * hh (i + 1)) u v - qmat s a l (i + 1) u v
      obtain ⟨m,hm⟩ : ∃m,∫r in rr (i+1)..rr (i+1+1),R r=hh (i+1)*m := ⟨_,(mul_div_cancel₀ _ (sub_pos.2 lt).ne').symm⟩
      have C : kk s a l (i+1)*_+cc s a l (i+1)*hh (i+1)*m^2≤∫r in rr (i+1)..rr (i+1+1),F r := (cell d cR cD lt m (ww s a (bn (i+1))*rr (i+1)^2/2) (cc s a l (i+1)) hm k).trans (intervalIntegral.integral_mono_on_of_le_Ioo lt.le (by ii) (li iF) fun r hr=>by
        --> r : ℝ;  hr : r ∈ Set.Ioo (rr (i + 1)) (rr (i + 1 + 1))
        --> ⊢ ww s a (bn (i + 1)) * rr (i + 1) ^ 2 / 2 * deriv R r ^ 2 + cc s a l (i + 1) * R r ^ 2 ≤ F r
        simp only [F,ste H h hr,cc]
        --> ⊢ … + (ww s a (bn (i + 1)) * (↑l * (↑l + 1)) / 2 + min (rr (i + 1) ^ 2 * pp s a (bn (i + 1))) (rr (i + 1 + 1) ^ 2 * pp s a (bn (i + 1))) - ZZ a * rr (i + 1 + 1)) * R r ^ 2 ≤ ww s a (bn (i + 1)) * ((r ^ 2 * deriv R r ^ 2 + ↑l * (↑l + 1) * R r ^ 2) / 2) + (pp s a (bn (i + 1)) * (r ^ 2 * R r ^ 2) + ZZ a * (-r * R r ^ 2))
        have w := hw s hs a ha _ (H.2.1 _ h).2.2
        --> w : 0 < ww s a (bn (i + 1))
        have p : 0≤rr (i+1) := by unfold rr; /-> ⊢ 0 ≤ ↑(tick (i + 1)) / 16000 -/ positivity
        have A := pow_le_pow_left₀ p hr.1.le 2
        --> A : rr (i + 1) ^ 2 ≤ r ^ 2
        have B := pow_le_pow_left₀ (p.trans hr.1.le) hr.2.le 2
        --> B : r ^ 2 ≤ rr (i + 1 + 1) ^ 2
        generalize pp s a (bn (i+1))=v
        --> v : ℝ
        --> ⊢ … + (… + min (rr (i + 1) ^ 2 * v) (rr (i + 1 + 1) ^ 2 * v) - ZZ a * rr (i + 1 + 1)) * R r ^ 2 ≤ … + (v * (r ^ 2 * R r ^ 2) + ZZ a * (-r * R r ^ 2))
        have M : min (rr (i+1)^2*v) (rr (i+1+1)^2*v)≤r^2*v := by
          rcases le_total 0 v with z|z
          --> z : 0 ≤ v
          · exact min_le_of_left_le (mul_le_mul_of_nonneg_right A z)
          --> z : v ≤ 0
          · exact min_le_of_right_le (mul_le_mul_of_nonpos_right B z)
        linarith [mul_le_mul_of_nonneg_right M (sq_nonneg (R r)),mul_le_mul_of_nonneg_right A (mul_nonneg w.le (sq_nonneg (deriv R r))),mul_le_mul_of_nonneg_right hr.2.le (mul_nonneg (zp a) (sq_nonneg (R r)))])
      --> C : kk s a l (i + 1) * ((R (rr (i + 1 + 1)) - R (rr (i + 1))) ^ 2 + 3 * (R (rr (i + 1 + 1)) + R (rr (i + 1)) - 2 * m) ^ 2) + cc s a l (i + 1) * hh (i + 1) * m ^ 2 ≤ ∫ (r : ℝ) in rr (i + 1)..rr (i + 1 + 1), F r
      have P := P fun j=>if j=0 then R (rr (i+1+1)) else if j=1 then Y 0 (i+1+1) else if j=2 then Y 1 (i+1+1) else if j=3 then R (rr (i+1)) else m
      --> P : 0 ≤ ∑ i_1 ∈ range 5, ∑ j ∈ range 5, (if i_1 = 0 then R (rr (i + 1 + 1)) else if i_1 = 1 then Y 0 (i + 1 + 1) else if i_1 = 2 then Y 1 (i + 1 + 1) else if i_1 = 3 then R (rr (i + 1)) else m) * (fun u v => …) i_1 j * if j = 0 then R (rr (i + 1 + 1)) else if j = 1 then Y 0 (i + 1 + 1) else if j = 2 then Y 1 (i + 1 + 1) else if j = 3 then R (rr (i + 1)) else m
      rw [←intervalIntegral.integral_add_adjacent_intervals (b:=rr (i+1)) (li iF) (li iF)]
      --> ⊢ … ≤ (∫ (x : ℝ) in rr 0..rr (i + 1), F x) + ∫ (x : ℝ) in rr (i + 1)..rr (i + 1 + 1), F x
      rw [ys 0 _ h,ys 1 _ h,hm] at P ⊢
      simp [sum_range_succ,bil,dl,qmat] at P
      linarith only [P,C,ih]
  have I := inv 8599 (by omega)
  --> I : QQ s a l 8599 0 * R (rr (8599 + 1)) ^ 2 + QQ s a l 8599 1 * Y 0 (8599 + 1) ^ 2 + QQ s a l 8599 2 * Y 1 (8599 + 1) ^ 2 + 2 * (QQ s a l 8599 3 * R (rr (8599 + 1)) * Y 0 (8599 + 1) + QQ s a l 8599 4 * R (rr (8599 + 1)) * Y 1 (8599 + 1) + QQ s a l 8599 5 * Y 0 (8599 + 1) * Y 1 (8599 + 1)) ≤ ∫ (r : ℝ) in rr 0..rr (8599 + 1), F r
  have P := h3 s hs a ha l hl fun j=>if j=0 then R 3.6 else Y (j-1) 8600
  --> P : 0 ≤ ∑ i ∈ range 3, ∑ j ∈ range 3, (if i = 0 then R 3.6 else Y (i - 1) 8600) * (fun u v => qmat s a l 8599 u v + if 0 < u then dl u v else 0) i j * if j = 0 then R 3.6 else Y (j - 1) 8600
  simp [sum_range_succ,dl,qmat] at P
  --> P : 0 ≤ R 3.6 * QQ s a l 8599 0 * R 3.6 + R 3.6 * QQ s a l 8599 3 * Y 0 8600 + R 3.6 * QQ s a l 8599 4 * Y 1 8600 + (Y 0 8600 * QQ s a l 8599 3 * R 3.6 + Y 0 8600 * (QQ s a l 8599 1 + 1) * Y 0 8600 + Y 0 8600 * QQ s a l 8599 5 * Y 1 8600) + (Y 1 8600 * QQ s a l 8599 4 * R 3.6 + Y 1 8600 * QQ s a l 8599 5 * Y 0 8600 + Y 1 8600 * (QQ s a l 8599 2 + 1) * Y 1 8600)
  have y (t) : ∫r in Set.Ioi 0,st (gg s a l t) r*R r=Y t 8600 := by
    rw [cut fun r h=>by simp [stz _ h]]; /-> ⊢ ∫ (r : ℝ) in 0..3.6, st (gg s a l t) r * R r = Y t 8600 -/ simp only [Y,rn H]
  have e : radialEnergy (st (ww s a)) (uu s a) l R=∫r in (0:ℝ)..3.6,F r := by
    rw [radialEnergy,cut fun r h=>by simp [uu,stz _ h]]
    --> ⊢ ∫ (r : ℝ) in 0..3.6, st (ww s a) r * ((r ^ 2 * deriv R r ^ 2 + ↑l * (↑l + 1) * R r ^ 2) / 2) + r ^ 2 * uu s a r * R r ^ 2 = ∫ (r : ℝ) in 0..3.6, F r
    congr 1; ext r; simp only [F,uue]; /-> r : ℝ  ⊢ … + (st (pp s a) r * r ^ 2 + st (fun x => ZZ a) r * -r) * R r ^ 2 = st (ww s a) r * ((r ^ 2 * deriv R r ^ 2 + ↑l * (↑l + 1) * R r ^ 2) / 2) + (st (pp s a) r * (r ^ 2 * R r ^ 2) + st (fun x => ZZ a) r * (-r * R r ^ 2)) -/ ring
  simp only [Nat.reduceAdd,r0 H,rn H] at I
  --> I : QQ s a l 8599 0 * R 3.6 ^ 2 + QQ s a l 8599 1 * Y 0 8600 ^ 2 + QQ s a l 8599 2 * Y 1 8600 ^ 2 + 2 * (QQ s a l 8599 3 * R 3.6 * Y 0 8600 + QQ s a l 8599 4 * R 3.6 * Y 1 8600 + QQ s a l 8599 5 * Y 0 8600 * Y 1 8600) ≤ ∫ (r : ℝ) in 0..3.6, F r
  simp only [y,e,sum_range_succ,sum_range_zero]
  --> ⊢ 0 ≤ (∫ (r : ℝ) in 0..3.6, F r) + (0 + Y 0 8600 ^ 2 + Y 1 8600 ^ 2)
  linarith only [I,P]
lemma gn (hl:l<4) {t m} (ht:t<2) (hm:m∈Icc (-l:ℤ) l) : ∫x,timesHarmonic (gf s a l t) l m x^2≤nrm s a l t := by
  have := gr s a l t m
  --> this : Rapid (timesHarmonic (gf s a l t) l m)
  simp only [sq]
  --> ⊢ ∫ (x : Space), timesHarmonic (gf s a l t) l m x * timesHarmonic (gf s a l t) l m x ≤ nrm s a l t
  rw [integral_timesHarmonic_mul_timesHarmonic hm hm (this.mul_slow this.slow).integrable,if_pos ⟨rfl,rfl⟩]
  --> ⊢ ∫ (r : ℝ) in Set.Ioi 0, r ^ 2 * (gf s a l t r * gf s a l t r) ≤ nrm s a l t
  have e (r) : r^2*(gf s a l t r*gf s a l t r)=st (fun j=>gg s a l t j^2) r*((max r 0.001)⁻¹)^2 := by
    rw [←mul_assoc,gfe H hs ha hl ht]; unfold gf st; /-> ⊢ (if ⌊1000 * r⌋₊ < 3600 then gg s a l t ⌊1000 * r⌋₊ else 0) * ((if ⌊1000 * r⌋₊ < 3600 then gg s a l t ⌊1000 * r⌋₊ else 0) * (max r 1e-3)⁻¹ ^ 2) = (if ⌊1000 * r⌋₊ < 3600 then (fun j => gg s a l t j ^ 2) ⌊1000 * r⌋₊ else 0) * (max r 1e-3)⁻¹ ^ 2 -/ split_ifs <;> ring
  simp only [e]
  --> ⊢ ∫ (r : ℝ) in Set.Ioi 0, st (fun j => gg s a l t j ^ 2) r * (max r 1e-3)⁻¹ ^ 2 ≤ nrm s a l t
  have I := stl (R:=fun r=>((max r 0.001)⁻¹)^2) (fun j=>gg s a l t j^2) (ci.pow 2)
  --> I : LocallyIntegrable (fun r => st (fun j => gg s a l t j ^ 2) r * (max r 1e-3)⁻¹ ^ 2) volume
  rw [cut fun r h=>by simp [stz _ h],←r0 H,←rn H,←intervalIntegral.sum_integral_adjacent_intervals fun _ _=>li I,nrm]
  --> ⊢ ∑ k ∈ range 8600, ∫ (x : ℝ) in rr k..rr (k + 1), st (fun j => gg s a l t j ^ 2) x * (max x 1e-3)⁻¹ ^ 2 ≤ ∑ i ∈ range 8600, hh i * (gg s a l t (bn i) ^ 2 / max (rr i) 1e-3 ^ 2)
  refine sum_le_sum fun i h=>?_
  --> i : ℕ;  h : i ∈ range 8600  ⊢ ∫ (x : ℝ) in rr i..rr (i + 1), … ≤ …
  rw [mem_range] at h
  --> h : i < 8600
  rw [hh,←smul_eq_mul,←intervalIntegral.integral_const]
  --> ⊢ … ≤ ∫ (x : ℝ) in rr i..rr (i + 1), gg s a l t (bn i) ^ 2 / max (rr i) 1e-3 ^ 2
  refine intervalIntegral.integral_mono_on_of_le_Ioo (rlt H h).le (li I) (by simp) fun r hr=>?_
  --> r : ℝ;  hr : r ∈ Set.Ioo (rr i) (rr (i + 1))
  --> ⊢ st (fun j => gg s a l t j ^ 2) r * (max r 1e-3)⁻¹ ^ 2 ≤ gg s a l t (bn i) ^ 2 / max (rr i) 1e-3 ^ 2
  rw [ste H h hr,inv_pow,←div_eq_mul_inv]
  --> ⊢ gg s a l t (bn i) ^ 2 / max r 1e-3 ^ 2 ≤ gg s a l t (bn i) ^ 2 / max (rr i) 1e-3 ^ 2
  have := hr.1.le
  --> this : rr i ≤ r
  gcongr
lemma atom (c:Space) {f} (T:Test f) : 0≤(∫x,st (ww s a) ‖x-c‖*(gradSq f x/2)+uu s a ‖x-c‖*f x^2)+∑l∈range 3,∑m∈Icc (-l:ℤ) l,∑t∈range 2,(∫x,timesHarmonic (gf s a l t) l m (x-c)*f x)^2 := by
  have A := sum_radialEnergy_le (w:=st (ww s a)) (v:=uu s a) c 3 T
    (fun r _=>by unfold st; split_ifs with h; /-> r : ℝ;  x✝ : r > 0;  h : ⌊1000 * r⌋₊ < 3600  ⊢ 0 ≤ ww s a ⌊1000 * r⌋₊ -/ exacts [(H.2.2.1 s hs a ha _ h).le,le_rfl])
    (by simpa using stl (ww s a) (continuous_const (y:=1)))
    (by simp only [uue]; exact (stl _ (by fun_prop)).add (stl _ (by fun_prop))) (stm _) (by unfold uu; fun_prop) (fun R T=>by
      --> R : ℝ → ℝ;  T : Test R  ⊢ 0 ≤ radialEnergy (st (ww s a)) (uu s a) 3 R
      have z (t) (ht:t<2) (r) : st (gg s a 3 t) r=0 := by
        unfold st; split_ifs with h; /-> h : ⌊1000 * r⌋₊ < 3600  ⊢ gg s a 3 t ⌊1000 * r⌋₊ = 0 -/ exacts [H.2.2.2.2.1 s hs a ha t ht _ h,rfl]
      simpa [sum_range_succ,z] using rad H hs ha (l:=3) (by omega) T)
  --> A : ∑ l ∈ range 3, ∑ m ∈ Icc (-↑l) ↑l, radialEnergy (st (ww s a)) (uu s a) l (partialWave c l m f) ≤ ∫ (x : Space), st (ww s a) ‖x - c‖ * (gradSq f x / 2) + uu s a ‖x - c‖ * f x ^ 2
  refine le_trans ?_ (add_le_add A le_rfl)
  --> ⊢ 0 ≤ ∑ l ∈ range 3, ∑ m ∈ Icc (-↑l) ↑l, radialEnergy (st (ww s a)) (uu s a) l (partialWave c l m f) + …
  simp only [←sum_add_distrib]
  --> ⊢ 0 ≤ ∑ x ∈ range 3, ∑ x_1 ∈ Icc (-↑x) ↑x, (radialEnergy (st (ww s a)) (uu s a) x (partialWave c x x_1 f) + ∑ t ∈ range 2, (∫ (x_2 : Space), timesHarmonic (gf s a x t) x x_1 (x_2 - c) * f x_2) ^ 2)
  refine sum_nonneg fun l hl=>sum_nonneg fun m _=>?_
  --> l : ℕ;  hl : l ∈ range 3;  m : ℤ;  x✝ : m ∈ Icc (-↑l) ↑l
  --> ⊢ 0 ≤ radialEnergy (st (ww s a)) (uu s a) l (partialWave c l m f) + ∑ t ∈ range 2, (∫ (x : Space), timesHarmonic (gf s a l t) l m (x - c) * f x) ^ 2
  have hl : l<4 := by grind
  refine (rad H hs ha hl (test_partialWave T c l m)).trans_eq (congrArg _ (sum_congr rfl fun t ht=>?_))
  --> t : ℕ;  ht : t ∈ range 2
  --> ⊢ (∫ (r : ℝ) in Set.Ioi 0, st (gg s a l t) r * partialWave c l m f r) ^ 2 = …
  have g : Rapid fun x=>timesHarmonic (gf s a l t) l m (x-c) := (gr ..).comp (by fun_prop)
  rw [integral_timesHarmonic_mul c (g.mul_slow T.trial.rapid.slow).integrable]
  --> ⊢ … = (∫ (r : ℝ) in Set.Ioi 0, r ^ 2 * (gf s a l t r * partialWave c l m f r)) ^ 2
  simp only [←mul_assoc,gfe H hs ha hl (mem_range.1 ht)]
end LL
end
end

-- Module Oct
def Oct.Facts : Prop :=
  (∀ «c» : ℕ, «c» < (42 : ℕ) → (∀ «a» : ℕ, «a» < (20 : ℕ) → (∀ «j» : ℕ, «j» < (40001 : ℕ) → ((Numerics.«fv» «c» «a» «j») ≤ (((Nat.cast (Numerics.«fb» «c» «a» «j») : ℝ) / (1000000 : ℝ)) - (100 : ℝ)))))) ∧
  (∀ «c» : ℕ, «c» < (4 : ℕ) → (∀ «z» : ℕ, «z» < (256 : ℕ) → (∀ «y» : ℕ, «y» < (256 : ℕ) → (∀ «x» : ℕ, «x» < (256 : ℕ) → ((0 : ℕ) < (Numerics.«tree» «c» (8 : ℕ) (((512 : ℕ) * «x») + (256 : ℕ)) (((512 : ℕ) * «y») + (256 : ℕ)) (((512 : ℕ) * «z») + (256 : ℕ)))))))) ∧
  (∀ «a» : ℕ, «a» < (20 : ℕ) → (∀ «k» : ℕ, «k» < (3 : ℕ) → (((50000 : ℕ) ≤ (Numerics.«ps» «a» «k»)) ∧ ((Numerics.«ps» «a» «k») ≤ (80000 : ℕ))))) ∧
  True
section
noncomputable section
namespace LL
open QM Numerics Finset
def PP (a:ℕ) : Space := !₂[px a 0,px a 1,px a 2]
def bi (p:Space) (a:ℕ) := min ⌊1000*‖p-PP a‖⌋₊ 40000
def Ok (e:ℕ) (p:Space) := ∑a∈range 20,fb e a (bi p a) ≤ Numerics.lim e
def Good (c:ℕ) (p:Space) := if c<2 then Ok c p else ∃t<20,Ok (c+2*t) p
def Near (k x:ℕ) (t:ℝ) := |1000*t+65536-x| ≤ 2^k
lemma nsq (p:Space) : ‖p‖^2=p 0^2+p 1^2+p 2^2 := by simp [EuclideanSpace.norm_sq_eq,Fin.sum_univ_three]
lemma mxb (k c a i j:ℕ) (hi:i ≤ 40000) (hj:j ≤ 40000) (A:i ≤ j+2^k) (B:j ≤ i+2^k) : fb c a i ≤ mx k c a j := by
  induction k generalizing j with
  | zero =>
    --> A : i ≤ j + 2 ^ 0;  B : j ≤ i + 2 ^ 0  ⊢ fb c a i ≤ mx 0 c a j
    rw [mx]
    --> ⊢ fb c a i ≤ if 0 = 0 then max (fb c a j) (max (fb c a (j - 1)) (fb c a (min (j + 1) 40000))) else max (mx (0 - 1) c a (j - 2 ^ (0 - 1))) (mx (0 - 1) c a (min (j + 2 ^ (0 - 1)) 40000))
    have : i=j∨i=j-1∨i=min (j+1) 40000 := by omega
    rcases this with h|h|h <;> simp [←h]
  | succ k ih =>
    --> ih : ∀ j ≤ 40000, i ≤ j + 2 ^ k → j ≤ i + 2 ^ k → fb c a i ≤ mx k c a j;  A : i ≤ j + 2 ^ (k + 1)
    --> B : j ≤ i + 2 ^ (k + 1)  ⊢ fb c a i ≤ mx (k + 1) c a j
    rw [mx,if_neg (by omega),Nat.add_sub_cancel]
    --> ⊢ fb c a i ≤ max (mx k c a (j - 2 ^ k)) (mx k c a (min (j + 2 ^ k) 40000))
    rw [pow_succ] at A B
    --> A : i ≤ j + 2 ^ k * 2;  B : j ≤ i + 2 ^ k * 2
    generalize 2^k=n at *
    --> n : ℕ;  ih : ∀ j ≤ 40000, i ≤ j + n → j ≤ i + n → fb c a i ≤ mx k c a j;  A : i ≤ j + n * 2
    --> B : j ≤ i + n * 2  ⊢ fb c a i ≤ max (mx k c a (j - n)) (mx k c a (min (j + n) 40000))
    rcases le_total i j with h|h
    --> h : i ≤ j
    · exact le_max_of_le_left (ih _ (by omega) (by omega) (by omega))
    --> h : j ≤ i
    · exact le_max_of_le_right (ih _ (by omega) (by omega) (by omega))
lemma sqe (x y) : (sqd x y:ℝ)=((x:ℝ)-y)^2 := by
  rcases le_total x y with h|h <;> simp [sqd,Nat.sub_eq_zero_of_le h,Nat.cast_sub h] <;> ring
lemma lf {c k x y z} {p:Space} (X:Near k x (p 0)) (Y:Near k y (p 1)) (Z:Near k z (p 2)) (h:0<leaf c k x y z) : Good c p := by
  let D (a) := sqd x (ps a 0)+sqd y (ps a 1)+sqd z (ps a 2)
  have key (e a) (h:rt (D a)/40001=0) : fb e a (bi p a) ≤ mx (k+1) e a (rt (D a)) := by
    obtain ⟨d,hd⟩ : ∃d,rt (D a)=fixr (D a) d := ⟨_,rfl⟩
    rw [hd,fixr] at h ⊢
    --> h : (if d * d ≤ D a ∧ D a < (d + 1) * (d + 1) then min d 40000 else 40001) / 40001 = 0
    --> ⊢ fb e a (bi p a) ≤ mx (k + 1) e a (if d * d ≤ D a ∧ D a < (d + 1) * (d + 1) then min d 40000 else 40001)
    by_cases g : d*d ≤ D a ∧ D a<(d+1)*(d+1)
    swap
    --> g : ¬(d * d ≤ D a ∧ D a < (d + 1) * (d + 1))
    · rw [if_neg g] at h; /-> h : 40001 / 40001 = 0 -/ omega
    --> g : d * d ≤ D a ∧ D a < (d + 1) * (d + 1)
    rw [if_pos g]
    --> ⊢ fb e a (bi p a) ≤ mx (k + 1) e a (min d 40000)
    let q:Space := !₂[(x-65536)/1000,(y-65536)/1000,(z-65536)/1000]
    have E : (D a:ℝ)=1000^2*‖q-PP a‖^2 := by rw [nsq]; simp only [D,Nat.cast_add,sqe,q,PP,px,PiLp.sub_apply,Matrix.cons_val]; /-> ⊢ (↑x - ↑(ps a 0)) ^ 2 + (↑y - ↑(ps a 1)) ^ 2 + (↑z - ↑(ps a 2)) ^ 2 = 1000 ^ 2 * (((↑x - 65536) / 1000 - (↑(ps a 0) - 65536) / 1000) ^ 2 + ((↑y - 65536) / 1000 - (↑(ps a 1) - 65536) / 1000) ^ 2 + ((↑z - 65536) / 1000 - (↑(ps a 2) - 65536) / 1000) ^ 2) -/ ring
    clear h hd; clear h; rify at g; rw [E] at g
    --> g : ↑d * ↑d ≤ 1000 ^ 2 * ‖q - PP a‖ ^ 2 ∧ 1000 ^ 2 * ‖q - PP a‖ ^ 2 < (↑d + 1) * (↑d + 1)
    have A : d ≤ 1000*‖q-PP a‖ := le_of_sq_le_sq (by linarith [g.1]) (by positivity)
    have B : 1000*‖q-PP a‖<d+1 := lt_of_pow_lt_pow_left₀ 2 (by positivity) (by linarith [g.2])
    have C : 1000*‖p-q‖ ≤ 2^(k+1) := le_of_sq_le_sq (by
      --> ⊢ (1000 * ‖p - q‖) ^ 2 ≤ (2 ^ (k + 1)) ^ 2
      have f {x t} (h:Near k x t) := sq_le_sq' (abs_le.1 h).1 (abs_le.1 h).2
      --> f : ∀ {x : ℕ} {t : ℝ}, Near k x t → (1000 * t + 65536 - ↑x) ^ 2 ≤ (2 ^ k) ^ 2
      rw [mul_pow,nsq,pow_succ (2:ℝ) k]; simp [q]
      --> ⊢ 1000 ^ 2 * ((p.ofLp 0 - (↑x - 65536) / 1000) ^ 2 + (p.ofLp 1 - (↑y - 65536) / 1000) ^ 2 + (p.ofLp 2 - (↑z - 65536) / 1000) ^ 2) ≤ (2 ^ k * 2) ^ 2
      linarith [f X,f Y,f Z,sq_nonneg ((2:ℝ)^k)]) (by positivity)
    have T := abs_le.1 (abs_norm_sub_norm_le (p-PP a) (q-PP a))
    --> T : -‖p - PP a - (q - PP a)‖ ≤ ‖p - PP a‖ - ‖q - PP a‖ ∧ ‖p - PP a‖ - ‖q - PP a‖ ≤ ‖p - PP a - (q - PP a)‖
    rw [sub_sub_sub_cancel_right] at T
    --> T : -‖p - q‖ ≤ ‖p - PP a‖ - ‖q - PP a‖ ∧ ‖p - PP a‖ - ‖q - PP a‖ ≤ ‖p - q‖
    have U : ⌊1000*‖p-PP a‖⌋₊<d+1+2^(k+1) := (Nat.floor_lt (by positivity)).2 (by push_cast; /-> ⊢ 1000 * ‖p - PP a‖ < ↑d + 1 + 2 ^ (k + 1) -/ linarith [T.2])
    have V : d<⌊1000*‖p-PP a‖⌋₊+1+2^(k+1) := by rify; /-> ⊢ ↑d < ↑⌊1000 * ‖p - PP a‖⌋₊ + 1 + 2 ^ (k + 1) -/ linarith [T.1,Nat.lt_floor_add_one (1000*‖p-PP a‖)]
    have := Nat.two_pow_pos (k+1)
    --> this : 0 < 2 ^ (k + 1)
    unfold bi; /-> ⊢ fb e a (min ⌊1000 * ‖p - PP a‖⌋₊ 40000) ≤ mx (k + 1) e a (min d 40000) -/ apply mxb <;> omega
  unfold leaf at h; dsimp only at h
  --> h : 0 < if ∑ a ∈ range 20, rt (sqd x (ps a 0) + sqd y (ps a 1) + sqd z (ps a 2)) / 40001 = 0 then if c < 2 then if ∑ a ∈ range 20, mx (k + 1) c a (rt (sqd x (ps a 0) + sqd y (ps a 1) + sqd z (ps a 2))) ≤ lim c then 1 else 0 else ∑ t ∈ range 20, if ∑ a ∈ range 20, mx (k + 1) (c + 2 * t) a (rt (sqd x (ps a 0) + sqd y (ps a 1) + sqd z (ps a 2))) ≤ lim (c + 2 * t) then 1 else 0 else 0
  by_cases g : ∑a∈range 20,rt (D a)/40001=0
  swap
  --> g : ¬∑ a ∈ range 20, rt (D a) / 40001 = 0
  · rw [if_neg g] at h; /-> h : 0 < 0 -/ omega
  --> g : ∑ a ∈ range 20, rt (D a) / 40001 = 0
  rw [if_pos g] at h
  --> h : 0 < if c < 2 then if ∑ a ∈ range 20, mx (k + 1) c a (rt (sqd x (ps a 0) + sqd y (ps a 1) + sqd z (ps a 2))) ≤ lim c then 1 else 0 else ∑ t ∈ range 20, if ∑ a ∈ range 20, mx (k + 1) (c + 2 * t) a (rt (sqd x (ps a 0) + sqd y (ps a 1) + sqd z (ps a 2))) ≤ lim (c + 2 * t) then 1 else 0
  have o (e) (h:0 < if ∑a∈range 20,mx (k+1) e a (rt (D a)) ≤ Numerics.lim e then 1 else 0) : Ok e p := by
    refine le_trans (sum_le_sum fun a ha=>key e a (sum_eq_zero_iff.1 g a ha)) ?_
    --> ⊢ ∑ i ∈ range 20, mx (k + 1) e i (rt (D i)) ≤ lim e
    by_contra n; rw [if_neg n] at h; /-> h : 0 < 0;  n : ¬∑ i ∈ range 20, mx (k + 1) e i (rt (D i)) ≤ lim e  ⊢ False -/ omega
  unfold Good
  --> ⊢ if c < 2 then Ok c p else ∃ t < 20, Ok (c + 2 * t) p
  by_cases l:c<2
  --> l : c < 2
  · rw [if_pos l] at h ⊢; /-> h : 0 < if ∑ a ∈ range 20, mx (k + 1) c a (rt (sqd x (ps a 0) + sqd y (ps a 1) + sqd z (ps a 2))) ≤ lim c then 1 else 0  ⊢ Ok c p -/ exact o _ h
  --> l : ¬c < 2
  · rw [if_neg l] at h ⊢
    --> h : 0 < ∑ t ∈ range 20, if ∑ a ∈ range 20, mx (k + 1) (c + 2 * t) a (rt (sqd x (ps a 0) + sqd y (ps a 1) + sqd z (ps a 2))) ≤ lim (c + 2 * t) then 1 else 0
    --> ⊢ ∃ t < 20, Ok (c + 2 * t) p
    obtain ⟨t,ht,h⟩ := sum_pos_iff.1 h
    --> t : ℕ;  ht : t ∈ range 20
    --> h : 0 < if ∑ a ∈ range 20, mx (k + 1) (c + 2 * t) a (rt (sqd x (ps a 0) + sqd y (ps a 1) + sqd z (ps a 2))) ≤ lim (c + 2 * t) then 1 else 0
    exact ⟨t,mem_range.1 ht,o _ h⟩
lemma half {k x t} (h:Near (k+1) x t) (b:2^(k+1) ≤ x) : ∃u∈range 2,Near k (x+u*2^(k+1)-2^k) t ∧ 2^k ≤ x+u*2^(k+1)-2^k := by
  have := Nat.two_pow_pos k
  --> this : 0 < 2 ^ k
  simp only [Near,abs_le,pow_succ] at *
  --> h : -(2 ^ k * 2) ≤ 1000 * t + 65536 - ↑x ∧ 1000 * t + 65536 - ↑x ≤ 2 ^ k * 2;  b : 2 ^ k * 2 ≤ x
  --> ⊢ ∃ u ∈ range 2, (-2 ^ k ≤ 1000 * t + 65536 - ↑(x + u * (2 ^ k * 2) - 2 ^ k) ∧ 1000 * t + 65536 - ↑(x + u * (2 ^ k * 2) - 2 ^ k) ≤ 2 ^ k) ∧ 2 ^ k ≤ x + u * (2 ^ k * 2) - 2 ^ k
  rcases le_total (1000*t+65536) x with g|g
  --> g : 1000 * t + 65536 ≤ ↑x
  on_goal 1 => refine ⟨0,by simp,?_,by omega⟩
  on_goal 2 => refine ⟨1,by simp,?_,by omega⟩
  --> ⊢ -2 ^ k ≤ 1000 * t + 65536 - ↑(x + 0 * (2 ^ k * 2) - 2 ^ k) ∧ 1000 * t + 65536 - ↑(x + 0 * (2 ^ k * 2) - 2 ^ k) ≤ 2 ^ k
  all_goals rw [Nat.cast_sub (by omega)]; push_cast; constructor <;> linarith [h.1,h.2]
lemma tr {c k x y z} {p:Space} (X:Near k x (p 0)∧2^k ≤ x) (Y:Near k y (p 1)∧2^k ≤ y) (Z:Near k z (p 2)∧2^k ≤ z) (h:tree c k x y z≠0) : Good c p := by
  induction k using Nat.strong_induction_on generalizing x y z with | _ k ih =>
  --> ih : ∀ m < k, ∀ {x y z : ℕ}, Near m x (p.ofLp 0) ∧ 2 ^ m ≤ x → Near m y (p.ofLp 1) ∧ 2 ^ m ≤ y → Near m z (p.ofLp 2) ∧ 2 ^ m ≤ z → tree c m x y z ≠ 0 → Good c p
  by_cases g:0<leaf c k x y z
  --> g : 0 < leaf c k x y z
  · exact lf X.1 Y.1 Z.1 g
  --> g : ¬0 < leaf c k x y z
  rw [tree,if_neg g] at h
  --> h : (if k = 0 then 0 else ∏ u ∈ range 2, ∏ v ∈ range 2, ∏ w ∈ range 2, tree c (k - 1) (x + u * 2 ^ k - 2 ^ (k - 1)) (y + v * 2 ^ k - 2 ^ (k - 1)) (z + w * 2 ^ k - 2 ^ (k - 1))) ≠ 0
  rcases k with _|k
  --> ih : ∀ m < 0, ∀ {x y z : ℕ}, Near m x (p.ofLp 0) ∧ 2 ^ m ≤ x → Near m y (p.ofLp 1) ∧ 2 ^ m ≤ y → Near m z (p.ofLp 2) ∧ 2 ^ m ≤ z → tree c m x y z ≠ 0 → Good c p
  --> X : Near 0 x (p.ofLp 0) ∧ 2 ^ 0 ≤ x;  Y : Near 0 y (p.ofLp 1) ∧ 2 ^ 0 ≤ y
  --> Z : Near 0 z (p.ofLp 2) ∧ 2 ^ 0 ≤ z
  --> h : (if 0 = 0 then 0 else ∏ u ∈ range 2, ∏ v ∈ range 2, ∏ w ∈ range 2, tree c (0 - 1) (x + u * 2 ^ 0 - 2 ^ (0 - 1)) (y + v * 2 ^ 0 - 2 ^ (0 - 1)) (z + w * 2 ^ 0 - 2 ^ (0 - 1))) ≠ 0
  --> g : ¬0 < leaf c 0 x y z
  · simp at h
  --> ih : ∀ m < k + 1, …;  X : Near (k + 1) x (p.ofLp 0) ∧ 2 ^ (k + 1) ≤ x
  --> Y : Near (k + 1) y (p.ofLp 1) ∧ 2 ^ (k + 1) ≤ y;  Z : Near (k + 1) z (p.ofLp 2) ∧ 2 ^ (k + 1) ≤ z
  --> h : (if k + 1 = 0 then 0 else ∏ u ∈ range 2, ∏ v ∈ range 2, ∏ w ∈ range 2, tree c (k + 1 - 1) (x + u * 2 ^ (k + 1) - 2 ^ (k + 1 - 1)) (y + v * 2 ^ (k + 1) - 2 ^ (k + 1 - 1)) (z + w * 2 ^ (k + 1) - 2 ^ (k + 1 - 1))) ≠ 0
  --> g : ¬0 < leaf c (k + 1) x y z
  rw [if_neg (by omega)] at h
  --> h : ∏ u ∈ range 2, ∏ v ∈ range 2, ∏ w ∈ range 2, tree c (k + 1 - 1) (x + u * 2 ^ (k + 1) - 2 ^ (k + 1 - 1)) (y + v * 2 ^ (k + 1) - 2 ^ (k + 1 - 1)) (z + w * 2 ^ (k + 1) - 2 ^ (k + 1 - 1)) ≠ 0
  simp only [prod_ne_zero_iff,Nat.add_sub_cancel] at h
  --> h : ∀ a ∈ range 2, ∀ a_2 ∈ range 2, ∀ a_4 ∈ range 2, tree c k (x + a * 2 ^ (k + 1) - 2 ^ k) (y + a_2 * 2 ^ (k + 1) - 2 ^ k) (z + a_4 * 2 ^ (k + 1) - 2 ^ k) ≠ 0
  obtain ⟨u,a,X⟩ := half X.1 X.2
  --> u : ℕ;  a : u ∈ range 2
  --> X : Near k (x + u * 2 ^ (k + 1) - 2 ^ k) (p.ofLp 0) ∧ 2 ^ k ≤ x + u * 2 ^ (k + 1) - 2 ^ k
  obtain ⟨v,b,Y⟩ := half Y.1 Y.2
  --> v : ℕ;  b : v ∈ range 2
  --> Y : Near k (y + v * 2 ^ (k + 1) - 2 ^ k) (p.ofLp 1) ∧ 2 ^ k ≤ y + v * 2 ^ (k + 1) - 2 ^ k
  obtain ⟨w,d,Z⟩ := half Z.1 Z.2
  --> w : ℕ;  d : w ∈ range 2
  --> Z : Near k (z + w * 2 ^ (k + 1) - 2 ^ k) (p.ofLp 2) ∧ 2 ^ k ≤ z + w * 2 ^ (k + 1) - 2 ^ k
  exact ih k (by omega) X Y Z (h u a v b w d)
lemma good (H:Oct.Facts) {c} (hc:c<4) (p) : Good c p := by
  have n (t:ℝ) (h:|t| ≤ 60) : ∃x<256,Near 8 (512*x+256) t∧2^8 ≤ 512*x+256 := by
    obtain ⟨a,b⟩ := abs_le.1 h
    --> a : -60 ≤ t;  b : t ≤ 60
    have A := Nat.floor_le (a:=(1000*t+65536)/512) (by linarith)
    --> A : ↑⌊(1000 * t + 65536) / 512⌋₊ ≤ (1000 * t + 65536) / 512
    have B := Nat.lt_floor_add_one ((1000*t+65536)/512)
    --> B : (1000 * t + 65536) / 512 < ↑⌊(1000 * t + 65536) / 512⌋₊ + 1
    generalize ⌊(1000*t+65536)/512⌋₊=x at *
    --> x : ℕ;  A : ↑x ≤ (1000 * t + 65536) / 512;  B : (1000 * t + 65536) / 512 < ↑x + 1
    refine ⟨x,by rify; linarith,?_,by omega⟩
    --> ⊢ Near 8 (512 * x + 256) t
    rw [Near,abs_le]; push_cast; /-> ⊢ -2 ^ 8 ≤ 1000 * t + 65536 - (512 * ↑x + 256) ∧ 1000 * t + 65536 - (512 * ↑x + 256) ≤ 2 ^ 8 -/ constructor <;> linarith
  have I (p:Space) (h:∀k,|p k| ≤ 60) : Good c p := by
    choose x a b using fun k=>n _ (h k)
    --> x : Fin 3 → ℕ;  a : ∀ (k : Fin 3), x k < 256
    --> b : ∀ (k : Fin 3), Near 8 (512 * x k + 256) (p.ofLp k) ∧ 2 ^ 8 ≤ 512 * x k + 256
    exact tr (b 0) (b 1) (b 2) (H.2.1 c hc _ (a 2) _ (a 1) _ (a 0)).ne'
  by_cases h:∀k,|p k| ≤ 60
  --> h : ∀ (k : Fin 3), |p.ofLp k| ≤ 60
  · exact I p h
  --> h : ¬∀ (k : Fin 3), |p.ofLp k| ≤ 60
  push Not at h
  --> h : ∃ k, 60 < |p.ofLp k|
  obtain ⟨k,h⟩ := h
  --> k : Fin 3;  h : 60 < |p.ofLp k|
  have F (p:Space) (k) (h:60 ≤ |p k|) (e) : Ok e p ↔ ∑a∈range 20,fb e a 40000 ≤ Numerics.lim e := by
    rw [Ok,sum_congr rfl fun a ha=>congrArg (fb e a) (?_ : bi p a=40000)]
    --> a : ℕ;  ha : a ∈ range 20  ⊢ bi p a = 40000
    refine min_eq_right (Nat.le_floor ?_)
    --> ⊢ ↑40000 ≤ 1000 * ‖p - PP a‖
    have A := H.2.2.1 a (mem_range.1 ha) k k.2
    --> A : 50000 ≤ ps a ↑k ∧ ps a ↑k ≤ 80000
    have B : |p k-PP a k| ≤ ‖p-PP a‖ := PiLp.norm_apply_le (p-PP a) k
    have C : PP a k=px a k := by fin_cases k <;> rfl
    rw [C,px,abs_le] at B; rify at A; push_cast
    --> B : -‖p - PP a‖ ≤ p.ofLp k - (↑(ps a ↑k) - 65536) / 1000 ∧ p.ofLp k - (↑(ps a ↑k) - 65536) / 1000 ≤ ‖p - PP a‖
    --> A : 50000 ≤ ↑(ps a ↑k) ∧ ↑(ps a ↑k) ≤ 80000  ⊢ 40000 ≤ 1000 * ‖p - PP a‖
    rcases le_abs.1 h with h|h <;> linarith [A.1,A.2,B.1,B.2]
  have := I (.toLp 2 fun _=>60) (by simp)
  --> this : Good c (WithLp.toLp 2 fun x => 60)
  simpa only [Good,F p k h.le,F (.toLp 2 fun _=>60) 0 (by simp)] using this
lemma okv (H:Oct.Facts) {e p} (he:e<42) (h:Ok e p) : ∑a∈range 20,fv e a (bi p a) ≤ (Numerics.lim e:ℝ)/1000000-2000 := by
  refine (sum_le_sum fun a ha=>H.1 e he a (mem_range.1 ha) (bi p a) (by unfold bi; omega)).trans ?_
  --> ⊢ ∑ i ∈ range 20, (↑(fb e i (bi p i)) / 1000000 - 100) ≤ ↑(lim e) / 1000000 - 2000
  unfold Ok at h; rify at h
  --> h : ∑ x ∈ range 20, ↑(fb e x (bi p x)) ≤ ↑(lim e)
  rw [sum_sub_distrib,←sum_div,sum_const,card_range,nsmul_eq_mul]; push_cast; /-> ⊢ (∑ i ∈ range 20, ↑(fb e i (bi p i))) / 1000000 - 20 * 100 ≤ ↑(lim e) / 1000000 - 2000 -/ linarith
end LL
end
end

-- Module Low
def Low.Facts : Prop :=
  (∀ «t» : ℕ, «t» < (20 : ℕ) → ((0 : ℝ) < (Numerics.«sw» «t»))) ∧
  (∀ «k» : ℕ, «k» < (7 : ℕ) → ((0 : ℝ) < (Numerics.«cv» «k»))) ∧
  (∀ «a» : ℕ, «a» < (6 : ℕ) → (∀ «k» : ℕ, «k» < (7 : ℕ) → ((0 : ℝ) ≤ (Numerics.«cq» «a» «k»)))) ∧
  (∀ «s» : ℕ, «s» < (2 : ℕ) → ((Numerics.«lim» … (the rest restates the numerics in Lean)
section
noncomputable section
namespace LL
open QM Numerics Finset
def VV (s:ℕ) (x:Space) := ∑a∈range 20,uu s a ‖x-PP a‖
@[fun_prop] lemma vw (s) : Weight (VV s) := by unfold VV uu; /-> ⊢ Weight fun x => ∑ a ∈ range 20, (st (pp s a) ‖x - PP a‖ - st (fun x => ZZ a) ‖x - PP a‖ * (1 / ‖x - PP a‖)) -/ fun_prop
lemma sofe (v r) : softCoulomb (1/√v) r=sof v (r^2) := softCoulomb_eq_boys _ _
variable (H:Rad.Facts) (O:Oct.Facts) (L:Low.Facts) {s:ℕ}
include O L
lemma wle (hs:s<2) (x:Space) : ∑a∈range 20,st (ww s a) ‖x-PP a‖ ≤ 1 := by
  have g := good O (c:=s) (by omega) x
  --> g : Good s x
  rw [Good,if_pos hs] at g
  --> g : Ok s x
  refine le_trans (sum_le_sum fun a _=>le_of_eq ?_) ((okv O (by omega) g).trans (by rw [L.2.2.2.1 s hs]; /-> ⊢ ↑2001000000 / 1000000 - 2000 ≤ 1 -/ norm_num))
  --> a : ℕ;  x✝ : a ∈ range 20  ⊢ st (ww s a) ‖x - PP a‖ = fv s a (bi x a)
  rw [fv,if_pos hs,st,bi]; /-> ⊢ (if ⌊1000 * ‖x - PP a‖⌋₊ < 3600 then ww s a ⌊1000 * ‖x - PP a‖⌋₊ else 0) = if min ⌊1000 * ‖x - PP a‖⌋₊ 40000 < 3600 then ww s a (min ⌊1000 * ‖x - PP a‖⌋₊ 40000) else 0 -/ grind
lemma ple (hs:s<2) (x:Space) : ∃t<20,VV s x-ee s+∑a∈range 6,ZZ a/‖x-PP a‖ ≤ ∑a∈range (6*7),cq (a/7) (a%7)*softCoulomb (1/√(sw t+cv (a%7))) ‖x-PP (a/7)‖-1/√(2*Real.pi*sw t) := by
  have g := good O (c:=s+2) (by omega) x
  --> g : Good (s + 2) x
  rw [Good,if_neg (by omega)] at g
  --> g : ∃ t < 20, Ok (s + 2 + 2 * t) x
  obtain ⟨t,ht,g⟩ := g
  --> t : ℕ;  ht : t < 20;  g : Ok (s + 2 + 2 * t) x
  refine ⟨t,ht,?_⟩
  --> ⊢ VV s x - ee s + ∑ a ∈ range 6, ZZ a / ‖x - PP a‖ ≤ ∑ a ∈ range (6 * 7), cq (a / 7) (a % 7) * softCoulomb (1 / √(sw t + cv (a % 7))) ‖x - PP (a / 7)‖ - 1 / √(2 * Real.pi * sw t)
  rw [sum_range_div_mod 6 7 fun a k=>cq a k*softCoulomb (1/√(sw t+cv k)) ‖x-PP a‖]
  --> ⊢ … ≤ ∑ i ∈ range 6, ∑ j ∈ range 7, cq i j * softCoulomb (1 / √(sw t + cv j)) ‖x - PP i‖ - 1 / √(2 * Real.pi * sw t)
  have A := okv O (by omega) g
  --> A : ∑ a ∈ range 20, fv (s + 2 + 2 * t) a (bi x a) ≤ ↑(lim (s + 2 + 2 * t)) / 1000000 - 2000
  simp only [fv,if_neg (show ¬s+2+2*t<2 by omega),show (s+2+2*t)%2=s by omega,show (s+2+2*t)/2-1=t by omega,sum_sub_distrib] at A
  --> A : ((∑ x_1 ∈ range 20, if bi x x_1 < 3600 then pp s x_1 (bi x x_1) else ZZ x_1 / (↑(bi x x_1) / 1000)) - ∑ x_1 ∈ range 20, if x_1 < 6 then phi t x_1 (bi x x_1) else 0) ≤ …
  rw [←sum_filter,show (range 20).filter (·<6)=range 6 by decide] at A
  --> A : … - ∑ a ∈ range 6, phi t a (bi x a) ≤ …
  have B : ∑a∈range 6,phi t a (bi x a) ≤ ∑a∈range 6,∑k∈range 7,cq a k*softCoulomb (1/√(sw t+cv k)) ‖x-PP a‖ := by
    refine sum_le_sum fun a ha=>?_
    --> a : ℕ;  ha : a ∈ range 6
    --> ⊢ phi t a (bi x a) ≤ ∑ k ∈ range 7, cq a k * softCoulomb (1 / √(sw t + cv k)) ‖x - PP a‖
    have q (k) (hk:k∈range 7) := L.2.2.1 a (mem_range.1 ha) k (mem_range.1 hk)
    --> q : ∀ k ∈ range 7, 0 ≤ cq a k
    unfold phi; split_ifs with h
    --> h : bi x a < 40000
    --> ⊢ (∑ k ∈ range 7, if cq a k = 0 then 0 else cq a k * sof (sw t + cv k) (((↑(bi x a) + 1) / 1000) ^ 2)) ≤ …
    · refine sum_le_sum fun k hk=>?_
      --> k : ℕ;  hk : k ∈ range 7  ⊢ (if cq a k = 0 then 0 else …) ≤ …
      split_ifs with z
      --> z : cq a k = 0  ⊢ 0 ≤ cq a k * softCoulomb (1 / √(sw t + cv k)) ‖x - PP a‖
      · simp [z]
      --> z : ¬cq a k = 0
      --> ⊢ cq a k * sof (sw t + cv k) (((↑(bi x a) + 1) / 1000) ^ 2) ≤ cq a k * softCoulomb (1 / √(sw t + cv k)) ‖x - PP a‖
      refine mul_le_mul_of_nonneg_left ?_ (q k hk)
      --> ⊢ sof (sw t + cv k) (((↑(bi x a) + 1) / 1000) ^ 2) ≤ softCoulomb (1 / √(sw t + cv k)) ‖x - PP a‖
      rw [sofe,sof,sof]
      --> ⊢ 2 * (1 / √(sw t + cv k)) / √Real.pi * boys 0 ((1 / √(sw t + cv k)) ^ 2 * ((↑(bi x a) + 1) / 1000) ^ 2) ≤ 2 * (1 / √(sw t + cv k)) / √Real.pi * boys 0 ((1 / √(sw t + cv k)) ^ 2 * ‖x - PP a‖ ^ 2)
      refine mul_le_mul_of_nonneg_left ?_ (by positivity)
      --> ⊢ boys 0 ((1 / √(sw t + cv k)) ^ 2 * ((↑(bi x a) + 1) / 1000) ^ 2) ≤ boys 0 ((1 / √(sw t + cv k)) ^ 2 * ‖x - PP a‖ ^ 2)
      apply boys_antitone
      --> ⊢ (1 / √(sw t + cv k)) ^ 2 * ‖x - PP a‖ ^ 2 ≤ (1 / √(sw t + cv k)) ^ 2 * ((↑(bi x a) + 1) / 1000) ^ 2
      rw [show bi x a=⌊1000*‖x-PP a‖⌋₊ by unfold bi at h ⊢; /-> h : min ⌊1000 * ‖x - PP a‖⌋₊ 40000 < 40000  ⊢ min ⌊1000 * ‖x - PP a‖⌋₊ 40000 = ⌊1000 * ‖x - PP a‖⌋₊ -/ omega]
      --> ⊢ … ≤ (1 / √(sw t + cv k)) ^ 2 * ((↑⌊1000 * ‖x - PP a‖⌋₊ + 1) / 1000) ^ 2
      gcongr; /-> ⊢ ‖x - PP a‖ ≤ (↑⌊1000 * ‖x - PP a‖⌋₊ + 1) / 1000 -/ linarith [Nat.lt_floor_add_one (1000*‖x-PP a‖)]
    --> h : ¬bi x a < 40000  ⊢ 0 ≤ ∑ k ∈ range 7, cq a k * softCoulomb (1 / √(sw t + cv k)) ‖x - PP a‖
    · exact sum_nonneg fun k hk=>mul_nonneg (q k hk) (by apply softCoulomb_nonneg; /-> k : ℕ;  hk : k ∈ range 7  ⊢ 0 ≤ 1 / √(sw t + cv k) -/ positivity)
  have C : VV s x+∑a∈range 6,ZZ a/‖x-PP a‖ ≤ ∑a∈range 20,if bi x a<3600 then pp s a (bi x a) else ZZ a/((bi x a:ℝ)/1000) := by
    rw [show ∑a∈range 6,ZZ a/‖x-PP a‖=∑a∈range 20,ZZ a/‖x-PP a‖ by simp [sum_range_succ,ZZ],VV,←sum_add_distrib]
    --> ⊢ ∑ x_1 ∈ range 20, (uu s x_1 ‖x - PP x_1‖ + ZZ x_1 / ‖x - PP x_1‖) ≤ …
    refine sum_le_sum fun a _=>?_
    --> a : ℕ;  x✝ : a ∈ range 20
    --> ⊢ uu s a ‖x - PP a‖ + ZZ a / ‖x - PP a‖ ≤ if bi x a < 3600 then pp s a (bi x a) else ZZ a / (↑(bi x a) / 1000)
    by_cases h:⌊1000*‖x-PP a‖⌋₊<3600
    --> h : ⌊1000 * ‖x - PP a‖⌋₊ < 3600
    · rw [show bi x a=⌊1000*‖x-PP a‖⌋₊ by unfold bi; /-> ⊢ min ⌊1000 * ‖x - PP a‖⌋₊ 40000 = ⌊1000 * ‖x - PP a‖⌋₊ -/ omega]
      --> ⊢ … ≤ if ⌊1000 * ‖x - PP a‖⌋₊ < 3600 then pp s a ⌊1000 * ‖x - PP a‖⌋₊ else ZZ a / (↑⌊1000 * ‖x - PP a‖⌋₊ / 1000)
      simp [uu,st,h,div_eq_mul_inv]
    --> h : ¬⌊1000 * ‖x - PP a‖⌋₊ < 3600
    · have b : 3600 ≤ bi x a := by unfold bi; /-> ⊢ 3600 ≤ min ⌊1000 * ‖x - PP a‖⌋₊ 40000 -/ omega
      have c : (bi x a:ℝ) ≤ 1000*‖x-PP a‖ := (Nat.le_floor_iff (by positivity)).1 (min_le_left _ _)
      simp only [uu,st,if_neg h,if_neg b.not_gt,zero_mul,sub_self,zero_add]
      --> ⊢ ZZ a / ‖x - PP a‖ ≤ ZZ a / (↑(bi x a) / 1000)
      exact div_le_div_of_nonneg_left (zp a) (by positivity) (by linarith)
  linarith [L.2.2.2.2.1 s hs t ht]
include H
lemma fill (hs:s<2) {ψ:Config 20→ℝ} (T:Test ψ) (P:Pauli 17 ψ) (N:∫x,ψ x^2=1) : -trc s ≤ ∑i with spin 17 i=s,((∫x,gradSqOf i ψ x)/2+∫x,VV (spin 17 i) (x i)*ψ x^2) := by
  have A := filling_squares (t:=range 20 ×ˢ (range 3).sigma fun l:ℕ=>Icc (-l:ℤ) l ×ˢ range 2) (w:=fun _=>1) (e:=0)
    (f:=fun q x=>timesHarmonic (gf s q.1 q.2.1 q.2.2.2) q.2.1 q.2.2.1 (x-PP q.1)) s (by omega) P T (vw s) (fun q _=>(gr ..).comp (by fun_prop)) (fun _ _=>zero_le_one) (fun f T=>by
      --> f : Space → ℝ;  T : Test f
      --> ⊢ 0 * ∫ (y : Space), f y ^ 2 ≤ form₁ (VV s) f f + ∑ a ∈ range 20 ×ˢ (range 3).sigma fun l => Icc (-↑l) ↑l ×ˢ range 2, 1 * (∫ (y : Space), timesHarmonic (gf s a.1 a.2.fst a.2.snd.2) a.2.fst a.2.snd.1 (y - PP a.1) * f y) ^ 2
      have B := sum_nonneg fun a (ha:a∈range 20)=>atom H hs (mem_range.1 ha) (PP a) T
      --> B : 0 ≤ ∑ i ∈ range 20, ((∫ (x : Space), st (ww s i) ‖x - PP i‖ * (gradSq f x / 2) + uu s i ‖x - PP i‖ * f x ^ 2) + ∑ l ∈ range 3, ∑ m ∈ Icc (-↑l) ↑l, ∑ t ∈ range 2, (∫ (x : Space), timesHarmonic (gf s i l t) l m (x - PP i) * f x) ^ 2)
      have I (a) : Integrable fun x=>st (ww s a) ‖x-PP a‖*(gradSq f x/2)+uu s a ‖x-PP a‖*f x^2 := by unfold uu; /-> ⊢ Integrable (fun x => … + (st (pp s a) ‖x - PP a‖ - st (fun x => ZZ a) ‖x - PP a‖ * (1 / ‖x - PP a‖)) * f x ^ 2) volume -/ fun_prop
      simp only [sum_product,sum_sigma,one_mul,zero_mul]
      --> ⊢ 0 ≤ form₁ (VV s) f f + ∑ x ∈ range 20, ∑ x_1 ∈ range 3, ∑ x_2 ∈ Icc (-↑x_1) ↑x_1, ∑ x_3 ∈ range 2, (∫ (y : Space), timesHarmonic (gf s x x_1 x_3) x_1 x_2 (y - PP x) * f y) ^ 2
      rw [sum_add_distrib,←integral_finsetSum _ fun a _=>I a] at B
      --> B : 0 ≤ (∫ (a : Space), ∑ i ∈ range 20, (st (ww s i) ‖a - PP i‖ * (gradSq f a / 2) + uu s i ‖a - PP i‖ * f a ^ 2)) + ∑ x ∈ range 20, ∑ l ∈ range 3, ∑ m ∈ Icc (-↑l) ↑l, ∑ t ∈ range 2, (∫ (x_1 : Space), timesHarmonic (gf s x l t) l m (x_1 - PP x) * f x_1) ^ 2
      refine B.trans (add_le_add (integral_mono (integrable_finsetSum _ fun a _=>I a) (by have := vw s; fun_prop) fun x=>?_) le_rfl)
      --> x : Space
      --> ⊢ ∑ i ∈ range 20, (st (ww s i) ‖x - PP i‖ * (gradSq f x / 2) + uu s i ‖x - PP i‖ * f x ^ 2) ≤ ∑ k, pd (unit k) f x * pd (unit k) f x / 2 + VV s x * (f x * f x)
      simp only [sum_add_distrib,←sum_mul,←sq,←sum_div,VV,gradSq]
      --> ⊢ (∑ i ∈ range 20, st (ww s i) ‖x - PP i‖) * ((∑ k, pd (unit k) f x ^ 2) / 2) + (∑ i ∈ range 20, uu s i ‖x - PP i‖) * f x ^ 2 ≤ (∑ k, pd (unit k) f x ^ 2) / 2 + (∑ i ∈ range 20, uu s i ‖x - PP i‖) * f x ^ 2
      exact add_le_add (mul_le_of_le_one_left (by positivity) (wle O L hs x)) le_rfl)
  --> A : (↑(spinCount 20 17 s) * 0 - ∑ a ∈ range 20 ×ˢ (range 3).sigma fun l => Icc (-↑l) ↑l ×ˢ range 2, 1 * ∫ (y : Space), timesHarmonic (gf s a.1 a.2.fst a.2.snd.2) a.2.fst a.2.snd.1 (y - PP a.1) ^ 2) * ∫ (x : Config 20), ψ x ^ 2 ≤ ∑ i with spin 17 i = s, ((∫ (x : Config 20), gradSqOf i ψ x) / 2 + ∫ (x : Config 20), VV s (x i) * ψ x ^ 2)
  refine le_trans ?_ (A.trans_eq (sum_congr rfl fun i hi=>by rw [(mem_filter.1 hi).2]))
  --> ⊢ -trc s ≤ (↑(spinCount 20 17 s) * 0 - ∑ a ∈ range 20 ×ˢ (range 3).sigma fun l => Icc (-↑l) ↑l ×ˢ range 2, 1 * ∫ (y : Space), timesHarmonic (gf s a.1 a.2.fst a.2.snd.2) a.2.fst a.2.snd.1 (y - PP a.1) ^ 2) * ∫ (x : Config 20), ψ x ^ 2
  simp only [N,mul_one,one_mul,mul_zero,zero_sub,neg_le_neg_iff,sum_product,sum_sigma,trc]
  --> ⊢ ∑ x ∈ range 20, ∑ x_1 ∈ range 3, ∑ x_2 ∈ Icc (-↑x_1) ↑x_1, ∑ x_3 ∈ range 2, ∫ (y : Space), timesHarmonic (gf s x x_1 x_3) x_1 x_2 (y - PP x) ^ 2 ≤ ∑ a ∈ range 20, ∑ l ∈ range 3, (2 * ↑l + 1) * ∑ t ∈ range 2, nrm s a l t
  refine sum_le_sum fun a ha=>sum_le_sum fun l hl=>(sum_le_card_nsmul _ _ (∑t∈range 2,nrm s a l t) fun m hm=>sum_le_sum fun t ht=>?_).trans_eq ?_
  --> a : ℕ;  ha : a ∈ range 20;  l : ℕ;  hl : l ∈ range 3;  m : ℤ;  hm : m ∈ Icc (-↑l) ↑l;  t : ℕ
  --> ht : t ∈ range 2  ⊢ ∫ (y : Space), timesHarmonic (gf s a l t) l m (y - PP a) ^ 2 ≤ nrm s a l t
  · rw [integral_sub_right_eq_self (fun x=>timesHarmonic (gf s a l t) l m x^2)]
    --> ⊢ ∫ (x : Space), timesHarmonic (gf s a l t) l m x ^ 2 ∂volume ≤ nrm s a l t
    exact gn H hs (mem_range.1 ha) (by have := mem_range.1 hl; omega) (mem_range.1 ht) hm
  --> a : ℕ;  ha : a ∈ range 20;  l : ℕ;  hl : l ∈ range 3
  --> ⊢ #(Icc (-↑l) ↑l) • ∑ t ∈ range 2, nrm s a l t = (2 * ↑l + 1) * ∑ t ∈ range 2, nrm s a l t
  · rw [show (Icc (-l:ℤ) l).card=2*l+1 by rw [Int.card_Icc]; omega,nsmul_eq_mul]; push_cast; /-> ⊢ (2 * ↑l + 1) * ∑ t ∈ range 2, nrm s a l t = (2 * ↑l + 1) * ∑ t ∈ range 2, nrm s a l t -/ rfl
theorem lower : Elo ≤ quantity := by
  have R := regular_molecule 20 17 nuclei
  --> R : Regular (molecule 20 17 nuclei)
  refine R.le_groundEnergy_iff_states.2 fun ψ ⟨a,b,P,N⟩=>?_
  --> ψ : (Fin 20 → Space) → ℝ;  x✝ : (molecule 20 17 nuclei).IsState ψ;  a : ContDiff ℝ (↑⊤) ψ
  --> b : HasCompactSupport ψ;  P : (molecule 20 17 nuclei).Allowed ψ
  --> N : ∫ (x : Fin 20 → Space), ψ x ^ 2 = 1  ⊢ Elo ≤ (molecule 20 17 nuclei).energy ψ
  have T : Test ψ := ⟨a,b⟩
  have A := add_spins (fill H O L (s:=0) (by omega) T P N) (fill H O L (s:=1) (by omega) T P N)
  --> A : -trc 0 + -trc 1 ≤ ∑ i, ((∫ (x : Config 20), gradSqOf i ψ x) / 2 + ∫ (x : Config 20), VV (spin 17 i) (x i) * ψ x ^ 2)
  have nu (y:Space) : (nuclei.map fun n=>n.1/‖y-n.2‖).sum=∑a∈range 6,ZZ a/‖y-PP a‖ := by
    rw [nuc_eq,sum_nucleiOf]
    --> ⊢ ∑ a ∈ range 6, (ZZ a, !₂[XX a 0, XX a 1, XX a 2]).1 / ‖y - (ZZ a, !₂[XX a 0, XX a 1, XX a 2]).2‖ = ∑ a ∈ range 6, ZZ a / ‖y - PP a‖
    have h := L.2.2.2.2.2.1
    --> h : ps 0 0 = 65540 ∧ ps 0 1 = 66180 ∧ ps 0 2 = 65707 ∧ ps 1 0 = 65535 ∧ ps 1 1 = 65274 ∧ ps 1 2 = 63603 ∧ ps 2 0 = 65539 ∧ ps 2 1 = 65371 ∧ ps 2 2 = 68688 ∧ ps 3 0 = 65516 ∧ ps 3 1 = 64797 ∧ ps 3 2 = 71084 ∧ ps 4 0 = 65518 ∧ ps 4 1 = 66455 ∧ ps 4 2 = 62030 ∧ ps 5 0 = 65543 ∧ ps 5 1 = 63341 ∧ ps 5 2 = 63219
    simp only [sum_range_succ,sum_range_zero,PP,px,h]; norm_num [XX]
  have I (i:Fin 20) : Integrable fun x:Config 20=>VV (spin 17 i) (x i)*ψ x^2 := by unfold VV uu; /-> ⊢ Integrable (fun x => (∑ a ∈ range 20, (st (pp (spin 17 i) a) ‖x i - PP a‖ - st (fun x => ZZ a) ‖x i - PP a‖ * (1 / ‖x i - PP a‖))) * ψ x ^ 2) volume -/ fun_prop
  have J := integrable_finsetSum univ fun i _=>I i
  --> J : Integrable (fun a => ∑ i, VV (spin 17 i) (a i) * ψ a ^ 2) volume
  have W := R.weight
  --> W : Weight (molecule 20 17 nuclei).potential
  have B : ∫x,((Enuc-EJ-17*ee 0-3*ee 1)*ψ x^2+∑i,VV (spin 17 i) (x i)*ψ x^2) ≤ ∫x,(molecule 20 17 nuclei).potential x*ψ x^2 := by
    refine integral_mono_ae (Integrable.fun_add (by fun_prop) J) (by fun_prop) (ae_distinct.mono fun x hx=>?_)
    --> x : Config 20;  hx : ∀ (i j : Fin 20), i ≠ j → x i ≠ x j  ⊢ (fun x => …) x ≤ (fun x => …) x
    simp only [←sum_mul,←add_mul]
    --> ⊢ (Enuc - EJ - 17 * ee 0 - 3 * ee 1 + ∑ i, VV (spin 17 i) (x i)) * ψ x ^ 2 ≤ …
    refine mul_le_mul_of_nonneg_right ?_ (sq_nonneg _)
    --> ⊢ Enuc - EJ - 17 * ee 0 - 3 * ee 1 + ∑ i, VV (spin 17 i) (x i) ≤ (molecule 20 17 nuclei).potential x
    choose t ht h using fun i:Fin 20=>ple O L (s:=spin 17 i) (by unfold spin; split_ifs <;> omega) (x i)
    --> t : Fin 20 → ℕ;  ht : ∀ (i : Fin 20), t i < 20
    --> h : ∀ (i : Fin 20), VV (spin 17 i) (x i) - ee (spin 17 i) + ∑ a ∈ range 6, ZZ a / ‖x i - PP a‖ ≤ ∑ a ∈ range (6 * 7), cq (a / 7) (a % 7) * softCoulomb (1 / √(sw (t i) + cv (a % 7))) ‖x i - PP (a / 7)‖ - 1 / √(2 * Real.pi * sw (t i))
    have C := onsager_clouds x (fun i=>L.1 _ (ht i)) (range (6*7)) (fun a=>cq (a/7) (a%7)) (fun a=>PP (a/7)) (v:=fun a=>cv (a%7)) fun a _=>L.2.1 _ (by omega)
    --> C : ∑ i, (∑ a ∈ range (6 * 7), cq (a / 7) (a % 7) * softCoulomb (1 / √(sw (t i) + cv (a % 7))) ‖x i - PP (a / 7)‖ - 1 / √(2 * Real.pi * sw (t i))) - (∑ a ∈ range (6 * 7), ∑ b ∈ range (6 * 7), cq (a / 7) (a % 7) * softCoulomb (1 / √(cv (a % 7) + cv (b % 7))) ‖PP (a / 7) - PP (b / 7)‖ * cq (b / 7) (b % 7)) / 2 ≤ ∑ i, ∑ j < i, softCoulomb (1 / √(sw (t i) + sw (t j))) ‖x i - x j‖
    have C := C.trans (sum_le_sum fun i _=>sum_le_sum fun j hj=>softCoulomb_le _ (norm_pos_iff.2 (sub_ne_zero.2 (hx i j (mem_Iio.1 hj).ne'))))
    --> C : … ≤ ∑ i, ∑ i_1 < i, 1 / ‖x i - x i_1‖
    have C := (sub_le_sub_right (sum_le_sum fun i (_:i∈univ)=>h i) _).trans C
    --> C : ∑ i, (VV (spin 17 i) (x i) - ee (spin 17 i) + ∑ a ∈ range 6, ZZ a / ‖x i - PP a‖) - … ≤ ∑ i, ∑ i_1 < i, 1 / ‖x i - x i_1‖
    have d (a b) : ‖PP a-PP b‖^2=∑k∈range 3,(px a k-px b k)^2 := by simp [nsq,PP,sum_range_succ]
    have e : ∑i:Fin 20,ee (spin 17 i)=17*ee 0+3*ee 1 := by
      unfold spin; rw [←sum_range (fun i=>ee (if i<17 then 0 else 1))]; norm_num [sum_range_succ]; /-> ⊢ ee 0 + ee 0 + ee 0 + ee 0 + ee 0 + ee 0 + ee 0 + ee 0 + ee 0 + ee 0 + ee 0 + ee 0 + ee 0 + ee 0 + ee 0 + ee 0 + ee 0 + ee 1 + ee 1 + ee 1 = 17 * ee 0 + 3 * ee 1 -/ ring
    have n : nuclearRepulsion nuclei=Enuc := by rw [nuc_eq,nuclearRepulsion_nucleiOf]; /-> ⊢ ∑ a ∈ range 6, ∑ b ∈ range a, ZZ a * ZZ b / √(∑ k ∈ range 3, (XX a k - XX b k) ^ 2) = Enuc -/ rfl
    simp only [sofe,d,sum_add_distrib,sum_sub_distrib,e,Nat.reduceMul] at C
    --> C : ∑ x_1, VV (spin 17 x_1) (x x_1) - (17 * ee 0 + 3 * ee 1) + ∑ x_1, ∑ a ∈ range 6, ZZ a / ‖x x_1 - PP a‖ - (∑ x ∈ range 42, ∑ x_1 ∈ range 42, cq (x / 7) (x % 7) * sof (cv (x % 7) + cv (x_1 % 7)) (∑ k ∈ range 3, (px (x / 7) k - px (x_1 / 7) k) ^ 2) * cq (x_1 / 7) (x_1 % 7)) / 2 ≤ ∑ i, ∑ i_1 < i, 1 / ‖x i - x i_1‖
    simp only [molecule,coulomb,nu,n,sum_sub_distrib,EJ]
    --> ⊢ Enuc - (∑ a ∈ range 42, ∑ b ∈ range 42, cq (a / 7) (a % 7) * sof (cv (a % 7) + cv (b % 7)) (∑ k ∈ range 3, (px (a / 7) k - px (b / 7) k) ^ 2) * cq (b / 7) (b % 7)) / 2 - 17 * ee 0 - 3 * ee 1 + ∑ i, VV (spin 17 i) (x i) ≤ ∑ x_1, ∑ j < x_1, 1 / ‖x x_1 - x j‖ - ∑ x_1, ∑ a ∈ range 6, ZZ a / ‖x x_1 - PP a‖ + Enuc
    linarith only [C]
  rw [integral_add (by fun_prop) J,integral_const_mul,N,integral_finsetSum _ fun i _=>I i] at B
  --> B : (Enuc - EJ - 17 * ee 0 - 3 * ee 1) * 1 + ∑ i, ∫ (a : Config 20), VV (spin 17 i) (a i) * ψ a ^ 2 ≤ …
  rw [sum_add_distrib] at A
  --> A : -trc 0 + -trc 1 ≤ ∑ x, (∫ (x_1 : Config 20), gradSqOf x ψ x_1) / 2 + ∑ x, ∫ (x_1 : Config 20), VV (spin 17 x) (x_1 x) * ψ x_1 ^ 2
  rw [energy_eq W T.trial,Elo]
  --> ⊢ Enuc - EJ - 17 * ee 0 - 3 * ee 1 - trc 0 - trc 1 ≤ ∑ i, (∫ (x : Config 20), gradSqOf i ψ x) / (2 * (molecule 20 17 nuclei).mass i) + ∫ (x : Fin 20 → Space), (molecule 20 17 nuclei).potential x * ψ x ^ 2
  simp only [show ∀i,(molecule 20 17 nuclei).mass i=1 from fun _=>rfl,mul_one]
  --> ⊢ … ≤ ∑ x, (∫ (x_1 : Config 20), gradSqOf x ψ x_1) / 2 + …
  linarith only [A,B]
end LL
end
end

-- Module Up
def Up.Facts : Prop :=
  (∀ «p» : ℕ, «p» < (82 : ℕ) → ((0 : ℝ) < (Numerics.«ex» «p»))) ∧
  (∀ «s» : ℕ, «s» < (2 : ℕ) → (∀ «i» : ℕ, «i» < (17 : ℕ) → ((0 : ℝ) < (Numerics.«gw» «s» «i» «i»)))) ∧
  True
section
noncomputable section
namespace UU
open QM Numerics Finset
def cen (p:ℕ) : Space := .toLp 2 fun k => ce p k
def b (p:ℕ) := gto (ex p) (cen p) (fun _=>0)
theorem upper (H:Up.Facts) : quantity ≤ Eup := by
  obtain ⟨he,hw,_⟩ := H
  --> he : ∀ p < 82, 0 < ex p;  hw : ∀ s < 2, ∀ i < 17, 0 < gw s i i;  right✝ : True
  have hb : ∀p<82, Trial (b p) := fun p hp => by have := he p hp; unfold b; /-> p : ℕ;  hp : p < 82;  this : 0 < ex p  ⊢ Trial (gto (ex p) (cen p) fun x => 0) -/ fun_prop (disch:=assumption)
  have ho (s n) (hs:s<2) (hn:n≤17) : Orbitals n (combine 82 b (gu s)) := by
    refine orbitals_of_gramSchmidt hb ov (co s) (gw s) ?_ ?_ ?_ fun i hi => hw s hs i (by omega)
    --> ⊢ ∀ p < 82, ∀ q < 82, ∫ (y : Space), b p y * b q y = ov p q
    · intro p hp q hq
      --> p : ℕ;  hp : p < 82;  q : ℕ;  hq : q < 82
      rw [b,b,gto_overlap (add_pos (he p hp) (he q hq)),ov,prod_range]; /-> ⊢ ∏ k, qm_overlap (ex p) ((cen p).ofLp k) 0 (ex q) ((cen q).ofLp k) 0 = ∏ i, qm_overlap (ex p) (ce p ↑i) 0 (ex q) (ce q ↑i) 0 -/ rfl
    --> ⊢ ∀ j < n, ∀ i ≤ j, gw s i j = ∑ p ∈ range 82, co s j p * ∑ q ∈ range 82, ov p q * co s i q - ∑ k ∈ range i, gw s k j * gw s k i / gw s k k
    · intro j _ i _; /-> j : ℕ;  a✝¹ : j < n;  i : ℕ;  a✝ : i ≤ j -/ rw [gw]
    --> ⊢ ∀ (i p : ℕ), gu s i p = (co s i p - ∑ k ∈ range i, gw s k i / √(gw s k k) * gu s k p) / √(gw s i i)
    · intro i p; /-> i p : ℕ -/ rw [gu]
  have A := ho 0 17 (by omega) le_rfl
  --> A : Orbitals 17 (combine 82 b (gu 0))
  have B := ho 1 3 (by omega) (by omega)
  --> B : Orbitals 3 (combine 82 b (gu 1))
  obtain ⟨t,p,n⟩ := occupy_spec (N:=20) A B rfl
  --> t : Trial (occupy 20 17 (combine 82 b (gu 0)) (combine 82 b (gu 1)))
  --> p : Pauli 17 (occupy 20 17 (combine 82 b (gu 0)) (combine 82 b (gu 1)))
  --> n : ∫ (x : Config 20), occupy 20 17 (combine 82 b (gu 0)) (combine 82 b (gu 1)) x ^ 2 = 1
  refine (regular_molecule 20 17 nuclei).groundEnergy_le ((smoothable_pauli 17).admits t p) (by rw [n]; norm_num) (le_of_eq ?_)
  --> ⊢ (molecule 20 17 nuclei).energy (occupy 20 17 (combine 82 b (gu 0)) (combine 82 b (gu 1))) = Eup * ∫ (x : Config 20), occupy 20 17 (combine 82 b (gu 0)) (combine 82 b (gu 1)) x ^ 2
  rw [n,mul_one,←form_self,(elements_molecule 20 17 nuclei).density hb (P:=da) (Q:=db) A B rfl (fun _ _=>rfl) (fun _ _=>rfl),Eup]
  refine congrArg₂ _ (congrArg₂ _ ?_ ?_) (congrArg (·/(2:ℝ)) ?_)
  --> ⊢ nuclearRepulsion nuclei = Enuc
  · rw [nuc_eq,nuclearRepulsion_nucleiOf]; rfl
  --> ⊢ ∑ p ∈ range 82, ∑ q ∈ range 82, (da p q + db p q) * form₁ (fun y => -(List.map (fun n => n.1 / ‖y - n.2‖) nuclei).sum) (b p) (b q) = ∑ p ∈ range 82, ∑ q ∈ range 82, (da p q + db p q) * hc p q
  · refine sum_congr rfl fun p hp => sum_congr rfl fun q hq => congrArg _ ?_
    --> p : ℕ;  hp : p ∈ range 82;  q : ℕ;  hq : q ∈ range 82
    --> ⊢ form₁ (fun y => -(List.map (fun n => n.1 / ‖y - n.2‖) nuclei).sum) (b p) (b q) = hc p q
    rw [mem_range] at hp hq
    --> hp : p < 82;  hq : q < 82
    have e := add_pos (he p hp) (he q hq)
    --> e : 0 < ex p + ex q
    have tp := hb p hp
    --> tp : Trial (b p)
    have tq := hb q hq
    --> tq : Trial (b q)
    have a (a) : att p q a = ∫x, 1/‖x- !₂[XX a 0,XX a 1,XX a 2]‖*(b p x*b q x) := by
      rw [b,b,gto_coulomb e]
      --> ⊢ att p q a = 2 * Real.pi / (ex p + ex q) * hermiteSum (ex p) (cen p) (fun x => 0) (ex q) (cen q) (fun x => 0) fun t => hermiteCoulomb 0 (ex p + ex q) t (productCentre (ex p) (cen p) (ex q) (cen q) - !₂[XX a 0, XX a 1, XX a 2])
      simp [att,hermiteSum,hermiteCoulomb_zero,pk,pc,productCentre,cen,sum_range_succ,prod_range_succ,mul_assoc]
    have k (k:Fin 3) : kin p q k = ∫x, pd (unit k) (b p) x*pd (unit k) (b q) x := by
      rw [b,b,gto_slopes e,kin,prod_range]; simp only [Fin.val_inj]; /-> ⊢ (∏ x, if x = k then qm_slopes (ex p) (ce p ↑x) 0 (ex q) (ce q ↑x) 0 else qm_overlap (ex p) (ce p ↑x) 0 (ex q) (ce q ↑x) 0) = ∏ x, if x = k then qm_slopes (ex p) ((cen p).ofLp x) 0 (ex q) ((cen q).ofLp x) 0 else qm_overlap (ex p) ((cen p).ofLp x) 0 (ex q) ((cen q).ofLp x) 0 -/ rfl
    rw [hc,sum_range (n:=3)]
    --> ⊢ … = (∑ i, kin p q ↑i) / 2 - ∑ a ∈ range 6, ZZ a * att p q a
    simp only [k,a,nuc_eq,sum_nucleiOf,form₁,←integral_const_mul]
    --> ⊢ ∫ (x : Space), ∑ k, pd (unit k) (b p) x * pd (unit k) (b q) x / 2 + (-∑ x_1 ∈ range 6, ZZ x_1 / ‖x - !₂[XX x_1 0, XX x_1 1, XX x_1 2]‖) * (b p x * b q x) = (∑ x, ∫ (x_1 : Space), pd (unit x) (b p) x_1 * pd (unit x) (b q) x_1) / 2 - ∑ x ∈ range 6, ∫ (a : WithLp 2 (Fin 3 → ℝ)), ZZ x * (1 / ‖a - !₂[XX x 0, XX x 1, XX x 2]‖ * (b p a * b q a))
    rw [←integral_finsetSum _ (by intros; fun_prop),←integral_finsetSum _ (by intros; fun_prop),←integral_div,←integral_sub (by fun_prop) (by fun_prop)]
    --> ⊢ … = ∫ (a : Space), (∑ i, pd (unit i) (b p) a * pd (unit i) (b q) a) / 2 - ∑ i ∈ range 6, ZZ i * (1 / ‖a - !₂[XX i 0, XX i 1, XX i 2]‖ * (b p a * b q a))
    congr 1; ext x
    --> x : Space
    --> ⊢ … = (∑ i, pd (unit i) (b p) x * pd (unit i) (b q) x) / 2 - ∑ i ∈ range 6, ZZ i * (1 / ‖x - !₂[XX i 0, XX i 1, XX i 2]‖ * (b p x * b q x))
    simp only [sum_range_succ,sum_range_zero,Fin.sum_univ_three]; ring
  --> ⊢ ∑ p ∈ range 82, ∑ q ∈ range 82, ∑ r ∈ range 82, ∑ s ∈ range 82, ((da p q + db p q) * (da r s + db r s) - da p s * da q r - db p s * db q r) * ∫ (y : Space) (z : Space), (b p * b q) y * (b r * b s) z / ‖y - z‖ = ∑ p ∈ range 82, ∑ q ∈ range 82, ∑ r ∈ range 82, ∑ s ∈ range 82, ((da p q + db p q) * (da r s + db r s) - da p s * da q r - db p s * db q r) * eri p q r s
  · refine sum_congr rfl fun p hp => sum_congr rfl fun q hq => sum_congr rfl fun r hr => sum_congr rfl fun s hs => congrArg _ ?_
    --> p : ℕ;  hp : p ∈ range 82;  q : ℕ;  hq : q ∈ range 82;  r : ℕ;  hr : r ∈ range 82;  s : ℕ
    --> hs : s ∈ range 82  ⊢ ∫ (y : Space) (z : Space), (b p * b q) y * (b r * b s) z / ‖y - z‖ = eri p q r s
    rw [mem_range] at hp hq hr hs
    --> hp : p < 82;  hq : q < 82;  hr : r < 82;  hs : s < 82
    simp only [Pi.mul_apply,b]
    --> ⊢ ∫ (y : Space) (z : Space), gto (ex p) (cen p) (fun x => 0) y * gto (ex q) (cen q) (fun x => 0) y * (gto (ex r) (cen r) (fun x => 0) z * gto (ex s) (cen s) (fun x => 0) z) / ‖y - z‖ = eri p q r s
    rw [gto_repulsion (add_pos (he p hp) (he q hq)) (add_pos (he r hr) (he s hs))]
    simp [eri,hermiteSum,hermiteCoulomb_zero,pk,pc,productCentre,cen,sum_range_succ,prod_range_succ,mul_assoc]
end UU
end
end

-- Module Main
def Main.Facts : Prop :=
  ((-(145.52429 : ℝ)) ≤ Numerics.«Elo») ∧
  (Numerics.«Eup» < (-(121.63274 : ℝ))) ∧
  True
theorem Facts.Rad (h : _root_.Facts) : Rad.Facts := …  -- left out, as it's much like another proof
theorem Facts.Oct (h : _root_.Facts) : Oct.Facts :=
  ⟨h.2.2.2.2.2.2.2.2.1, h.2.2.2.2.2.2.2.2.2.1, h.2.2.2.2.2.2.2.2.2.2.1, trivial⟩
theorem Facts.Low (h : _root_.Facts) : Low.Facts := …  -- left out, as it's much like another proof
theorem Facts.Up (h : _root_.Facts) : Up.Facts :=
  ⟨h.2.2.2.2.2.2.2.2.2.2.2.2.2.2.2.2.2.1, h.2.2.2.2.2.2.2.2.2.2.2.2.2.2.2.2.2.2.1, trivial⟩
theorem Facts.Main (h : _root_.Facts) : Main.Facts := …  -- left out, as it's much like another proof
section
theorem main : Facts → Claim (-145.52429) ∧ ¬Claim (-121.63274) := fun h =>
  ⟨le_trans h.Main.1 (LL.lower h.Rad h.Oct h.Low), not_le.2 ((UU.upper h.Up).trans_lt h.Main.2.1)⟩
end
```
